# Inverse localization length of the Anderson chain: bounds proved in Lean

## Problem

I want a rigorous lower bound on the inverse localization length, or Lyapunov exponent, of an electron on a disordered chain, which shows how fast its wavefunctions decay. In this model of Anderson's the Schrödinger equation is −ψₙ₊₁ − ψₙ₋₁ + Vₙψₙ = Eψₙ, in units of the hopping, and the site energies Vₙ are independent and uniform between −W/2 and W/2. Here W = 2 and E = 0.5. The exponent is the limit, for large n, of the mean of (1/n) ln √(ψₙ² + ψₙ₋₁²), for the solution with ψ₋₁ = 0 and ψ₀ = 1. The known value, from my own numerical calculation, is 0.043766178094 per site.

## Result

The exact value is 0.043766178093920777761359500422897398236920562878854366130247613049097969437811… The proved lower and upper bounds agree to 198 decimal places. The bounds differ by 2.3e-198 of the upper one. The known value quoted above is only approximate.

## The claim in Lean 4

```lean
import Mathlib

open MeasureTheory

/-- The width of the range of the site energies. -/
noncomputable def disorder : ℝ := 2

/-- The electron's energy. -/
noncomputable def energy : ℝ := 0.5

/-- The Schrödinger equation at site `n`, whose energy is `disorder * v`, takes the amplitudes
`(ψ n, ψ (n - 1))` to `(ψ (n + 1), ψ n)`. -/
noncomputable def step (ψ : ℝ × ℝ) (v : ℝ) : ℝ × ℝ :=
  ((disorder * v - energy) * ψ.1 - ψ.2, ψ.1)

/-- The logarithm of the factor by which the solution grows across `n` sites. -/
noncomputable def growth {n : ℕ} (v : Fin n → ℝ) : ℝ :=
  let ψ := (List.ofFn v).foldl step (1, 0)
  Real.log (ψ.1 ^ 2 + ψ.2 ^ 2) / 2

/-- On every long enough chain, the mean growth per site is at least `bound`. -/
def Claim (bound : ℝ) : Prop :=
  ∀ᶠ n : ℕ in Filter.atTop,
    n * bound ≤ ∫ v : Fin n → ℝ in Set.Icc (fun _ => -1 / 2) (fun _ => 1 / 2), growth v
```

## Numerical facts

These assertions were checked in ball arithmetic. The proof assumes them, as the proposition `Facts` about exact real numbers, with their definitions in the namespace `Numerics`. A body of `...` stands for an array in the certificate.

```python
# Two-sided bound on the Lyapunov exponent of the Anderson chain, W = 2, E = 0.5. Written by solver/run.sh.
bits = 768
den = real(2)
Wn = real(4)
an = -real(3)
W = Wn / den
a1 = an / den
a2 = a1 + W
iW = 1 / W
def count(i: Nat) -> Nat: ...
Y = real(2) ** count(0)
A = real(2)
g0 = 0.0437661780939207777613595004228973982369205628788543661302476130490979694378118228190750151718364805811077814213669

# ======== Part A. The trial functions: w = 0 is the corrector f, and w = 1 the density sigma. ========
@table(64)
def two(k: Nat) -> Nat:
    return 2 ** k
@table(6144)
def P2(k: Nat) -> Real:
    return real(2) ** k / real(2) ** 3072
@table(6144)
def P2odd(k: Nat) -> Real:
    return P2(k) * 0.99998765431

def lgs(n: Nat, lo: Nat, x: Real) -> Nat:
    return lo if n < 2 else (lgs(n - n // 2, lo + n // 2, x) if P2odd(lo + n // 2) < x else lgs(n // 2, lo, x))

def lg(x: Real) -> Nat:
    return lgs(6144, 0, x)
# These two return x. They only shorten its mantissa, which speeds up the ball arithmetic.
def cut(x: Real, big: Real) -> Real:
    return x + big - big
spare = P2(3330)
def trim(x: Real) -> Real:
    return x + spare - spare
tiny = P2(2677) * 1.2345678912
@table(181, 181)
def binom(j: Nat, k: Nat) -> Real:
    return 1 if j == 0 else (0 if k == 0 else binom(j, k - 1) + binom(j - 1, k - 1))
# Rounding to an integer, by comparisons.
def digit(n: Nat, acc: Nat, x: Real) -> Nat:
    return acc if n == 0 else digit(n - 1, acc if x < acc + two(n - 1) else acc + two(n - 1), x)
guard = P2(3778)
nudge = 123456789123 * P2(3022)
def whole(n: Nat, x: Real) -> Real:
    y = cut(x * P2(3072 - (n - 60)), guard)
    top = digit(min(n, 60), 0, y if n <= 60 else y - nudge) * P2(3072 + (n - 60))
    return top if n <= 60 else top + whole(n - 59, x - top)
def nearest(x: Real) -> Real:
    y = abs(x) + 0.49991234567
    r = whole(lgs(768, 3071, y) - 3071, y)
    return 0 if r == 0 else (-r if x < 0 else r)

# A1. Unpack the multiwavelet coefficients of the Galerkin solution.
def stream(i: Nat) -> Nat: ...
def dwidth(p: Nat, g: Nat, r: Nat) -> Nat: ...
def dexpo(p: Nat, w: Nat, r: Nat) -> Nat: ...
def isinner(k: Nat) -> Nat: ...
def field(p: Nat, n: Nat) -> Nat:
    return (stream(p // 32) + stream(p // 32 + 1) * two(32)) // two(p % 32) % two(n)
def unsigned(n: Nat, p: Nat) -> Real:
    return real(field(p, n)) if n <= 32 else field(p, 32) + two(32) * unsigned(n - 32, p + 32)
def signed(n: Nat, p: Nat) -> Real:
    return 0 if n == 0 else unsigned(n, p) - field(p + n - 1, 1) * P2(3072 + n)
@table(640024)
def width(k: Nat) -> Nat:
    return sum(dwidth(0, k % 8 + g, k // 8) + 256 * dwidth(1, k % 8 + g, k // 8) for g in range(8 - k % 8)) - 14 * (8 - k % 8)
def taper(k: Nat, l: Nat) -> Nat:
    return width(k) if k % 8 == 7 else width(k) - l * (width(k) - width(k + 1)) // 4
@table(640025)
def start(k: Nat) -> Nat:
    return 0 if k == 0 else start(k - 1) + 2 * sum(taper(k - 1, l) for l in range(4))
def unpack(w: Nat, r: Nat, j: Nat) -> Real:
    k = r * 8 + j // 4
    e = k if r < 724 else r + 5068
    return signed(taper(k, j % 4), start(k) + 2 * sum(taper(k, l) for l in range(j % 4)) + w * taper(k, j % 4)) * P2(2715 + dexpo(0, 0, e) + 256 * dexpo(1, 0, e) + 32 * w - w * (dexpo(0, 1, e) + 256 * dexpo(1, 1, e)))
@table(79279)
def active(r: Nat) -> Nat:
    return 4 * sum(min(1, sum(width((r + 724) * 8 + g + l) for l in range(8 - g))) for g in range(8))

@table(79279 + 1)
def offW(i: Nat) -> Nat:
    return 0 if i == 0 else offW(i - 1) + active(i - 1)

def rowW(n: Nat, lo: Nat, p: Nat) -> Nat:
    return lo if n < 2 else (rowW(n - n // 2, lo + n // 2, p) if offW(lo + n // 2) <= p else rowW(n // 2, lo, p))

@table(2, offW(79279))
def detail(w: Nat, p: Nat) -> Real:
    r = rowW(79279, 0, p)
    return unpack(w, r + 724, p - offW(r))
@table(2, 32, 32)
def wavelet(side: Nat, j: Nat, m: Nat) -> Real:
    x = signed(433, start(640024) + (m * 32 + j) * 433) * P2(2703)
    return -x if side == 0 and (m + j) % 2 == 1 else x
@table(2, 32, 32)
def halve(side: Nat, j: Nat, k: Nat) -> Real:
    x = binom(j, k) * P2(3072 - k)
    return -x if side == 0 and (k + j) % 2 == 1 else x

@table(159282 + 1)
def offI(i: Nat) -> Nat:
    return 0 if i == 0 else offI(i - 1) + isinner(i - 1)

def rowI(n: Nat, lo: Nat, p: Nat) -> Nat:
    return lo if n < 2 else (rowI(n - n // 2, lo + n // 2, p) if offI(lo + n // 2) <= p else rowI(n // 2, lo, p))

@table(79279)
def innernode(r: Nat) -> Nat:
    return rowI(159282, 0, r)
def parent(k: Nat) -> Nat:
    return innernode((k - 724) // 2)
def halfwidth(fuel: Nat, k: Nat) -> Real:
    return 0 if fuel == 0 else (P2(3071 + (360 - k) + (k - 363)) if k < 724 else halfwidth(fuel - 1, parent(k)) / 2)
def after(fuel: Nat, k: Nat) -> Nat:
    return 0 if fuel == 0 else (k + 1 if k < 724 or k % 2 == 0 else after(fuel - 1, parent(k)))
def leftmost(fuel: Nat, k: Nat) -> Nat:
    return 0 if fuel == 0 else (k if isinner(k) == 0 else leftmost(fuel - 1, 724 + 2 * offI(k)))
N0 = 80003
@table(N0)
def leaf(i: Nat) -> Nat:
    return leftmost(99, 0) if i == 0 else leftmost(99, after(99, leaf(i - 1)))
@table(N0)
def H0(i: Nat) -> Real:
    return halfwidth(99, leaf(i))
@table(N0 + 1)
def X0(i: Nat) -> Real:
    return -P2(3433) if i == 0 else X0(i - 1) + 2 * H0(i - 1)
@table(32, 32)
def legendre(n: Nat, k: Nat) -> Real:
    return (1 if k == n else 0) if n < 2 else ((0 if k == 0 else (2 * n - 1) * legendre(n - 1, k - 1)) - (n - 1) * legendre(n - 2, k)) / n
@table(2, 724, 32)
def root(w: Nat, k: Nat, n: Nat) -> Real:
    return unpack(w, k, n) * sqrt(2 * n + 1)
def node0(w: Nat, k: Nat, j: Nat) -> Real:
    return sum(root(w, k, j + 2 * l) * legendre(j + 2 * l, j) for l in range((33 - j) // 2))
@table(2, 384, 32)
def level0(w: Nat, r: Nat, j: Nat) -> Real:
    return node0(w, innernode(r + 0), j)
def node1(w: Nat, k: Nat, j: Nat) -> Real:
    r = (k - 724) // 2
    return (sum(level0(w, r - 0, j + l) * halve(k % 2, j, j + l) for l in range(32 - j)) + sum(detail(w, offW(r) + m) * wavelet(k % 2, j, m) for m in range(active(r))))
# Left out here: 120 repetitive lines, which define level1, node2, level2, node3, level3, node4, level4, node5, level5, node6, level6, node7 and more.

def B0(i: Nat) -> Real:
    return W * X0(i)
@table(N0)
def C0(i: Nat) -> Real:
    return W * (X0(i) + H0(i))
def deg0(i: Nat) -> Nat:
    return 32
def off0(i: Nat) -> Nat:
    return 32 * i
mid0 = sum(1 if X0(i) < 0 else 0 for i in range(N0))
@table(32)
def unscale(j: Nat) -> Real:
    return iW ** j / (j + 1)
@table(2, 32 * N0)
def F0(w: Nat, p: Nat) -> Real:
    k = leaf(p // 32)
    j = p % 32
    return (node0(w, k, j) if k < 724 else node1(w, k, j) if k < 1492 else node2(w, k, j) if k < 2520 else node3(w, k, j) if k < 3828 else node4(w, k, j) if k < 5888 else node5(w, k, j) if k < 8912 else node6(w, k, j) if k < 12780 else node7(w, k, j) if k < 15836 else node8(w, k, j) if k < 18540 else node9(w, k, j) if k < 23112 else node10(w, k, j) if k < 29916 else node11(w, k, j) if k < 39034 else node12(w, k, j) if k < 50726 else node13(w, k, j) if k < 67628 else node14(w, k, j) if k < 91500 else node15(w, k, j) if k < 118626 else node16(w, k, j) if k < 139436 else node17(w, k, j) if k < 151378 else node18(w, k, j) if k < 156908 else node19(w, k, j) if k < 158800 else node20(w, k, j) if k < 159228 else node21(w, k, j) if k < 159282 else 0) * unscale(j) * (1 / H0(p // 32)) ** j
def horner0(n: Nat, w: Nat, p: Nat, d: Real) -> Real:
    return 0 if n == 0 else (F0(w, p) + horner0(n - 1, w, p + 1, d)) * d
def prim0(w: Nat, i: Nat, y: Real) -> Real:
    return horner0(deg0(i), w, off0(i), trim(y - C0(i)))
@table(2, N0 - 1)
def jump0(w: Nat, i: Nat) -> Real:
    y = B0(i + 1)
    return prim0(w, i, y) - prim0(w, i + 1, y)
@table(2, N0 - mid0)
def up0(w: Nat, j: Nat) -> Real:
    return 0 if j == 0 else up0(w, j - 1) + jump0(w, mid0 + j - 1)
@table(2, mid0 + 1)
def down0(w: Nat, j: Nat) -> Real:
    return 0 if j == 0 else down0(w, j - 1) - jump0(w, mid0 - j)
def gap0(w: Nat, i: Nat, k: Nat) -> Real:
    return 0 if i == k else (down0(w, mid0 - k) if k < mid0 else up0(w, k - mid0)) - (down0(w, mid0 - i) if i < mid0 else up0(w, i - mid0))
@table(N0)
def edge0(i: Nat) -> Real:
    y = B0(i)
    return y - tiny * (1 + abs(y))

def find0(n: Nat, lo: Nat, y: Real) -> Nat:
    return lo if n < 2 else (find0(n - n // 2, lo + n // 2, y) if edge0(lo + n // 2) < y else find0(n // 2, lo, y))

# A2. Exact sweeps of the transfer operator. A piece is first expanded in v = -1/x, and then in x.
@table(2131)
def ladder(j: Nat) -> Real:
    return exp(log(Y) * (real(2 * j) / 2130 - 1)) * 1.00000123457
def base(side: Nat, j: Nat) -> Real:
    return ladder(j) if side == 0 else -ladder(2130 - j)

def findbase(n: Nat, lo: Nat, side: Nat, y: Real) -> Nat:
    return lo if n < 2 else (findbase(n - n // 2, lo + n // 2, side, y) if base(side, lo + n // 2) < y else findbase(n // 2, lo, side, y))

@table(179)
def recip(j: Nat) -> Real:
    return 0 if j == 0 else 1 / real(j)

def kink1(a: Real, v: Real) -> Real:
    i = find0(N0, 0, a + v) + 1
    return B0(i) - a if i < N0 else 2 * Y
def advance1(side: Nat, v: Real) -> Real:
    j = findbase(2131, 0, side, v + abs(v) * tiny)
    return v if j == 2130 else min(base(side, j + 1), min(kink1(a1, v), kink1(a2, v)))
below1 = find0(N0, 0, a1) + find0(N0, 0, a2)
room1 = max(below1, 2 * N0 - below1) + 2134
@table(2, room1)
def V1(side: Nat, s: Nat) -> Real:
    return base(side, 0) if s == 0 else advance1(side, V1(side, s - 1))

def last1(n: Nat, lo: Nat, side: Nat) -> Nat:
    return lo if n < 2 else (last1(n - n // 2, lo + n // 2, side) if V1(side, lo + n // 2) + abs(V1(side, lo + n // 2)) * tiny < base(side, 2130) else last1(n // 2, lo, side))

mid1 = last1(room1, 0, 0) + 1
N1 = mid1 + last1(room1, 0, 1) + 2
def U1(i: Nat) -> Real:
    return V1(0, i) if i <= mid1 else V1(1, i - mid1 - 1)
def B1(i: Nat) -> Real:
    return -1 / U1(i)
@table(N1, 2)
def source1(i: Nat, k: Nat) -> Nat:
    return find0(N0, 0, (a1 if k == 0 else a2) + U1(i))
# Expanding about the centre of source 0 or 1 saves a Taylor shift. 2 stands for the midpoint.
@table(N1)
def pick1(i: Nat) -> Nat:
    m = (U1(i) + U1(i + 1)) / 2
    d0 = abs(a1 + m - C0(source1(i, 0)))
    d1 = abs(a2 + m - C0(source1(i, 1)))
    limit = min((U1(i + 1) - m) * 2.3456789, abs(m) * 0.0012345)
    return 2 if i == mid1 or limit < min(d0, d1) else 0 if d0 < d1 + limit / 1234 else 1
@table(N1)
def centre1(i: Nat) -> Real:
    k = pick1(i)
    return Y if i == mid1 else (U1(i) + U1(i + 1)) / 2 if k == 2 else C0(source1(i, k)) - (a1 if k == 0 else a2)
def radius1(i: Nat) -> Real:
    return max(U1(i + 1) - centre1(i), centre1(i) - U1(i))
@table(N1)
def C1(i: Nat) -> Real:
    return -1 / centre1(i)
def shift1(n: Nat, w: Nat, p: Nat, j: Nat, k: Nat, d: Real) -> Real:
    return F0(w, p) * binom(j, k) if n == 0 else F0(w, p) * binom(j, k) + d * shift1(n - 1, w, p + 1, j, k + 1, d)
def jet1(w: Nat, i: Nat, j: Nat, y: Real) -> Real:
    return prim0(w, i, y) if j == 0 else shift1(deg0(i) - j, w, off0(i) + j - 1, j, j, trim(y - C0(i)))
def end1(w: Nat, i: Nat, j: Nat, k: Nat) -> Real:
    l = source1(i, k)
    return 0 if deg0(l) < j else jet1(w, l, j, (a1 if k == 0 else a2) + centre1(i)) if k != pick1(i) else 0 if j == 0 else F0(w, off0(l) + j - 1)
def window1(w: Nat, i: Nat, j: Nat) -> Real:
    x = end1(w, i, j, 1) - end1(w, i, j, 0)
    return (x + gap0(w, source1(i, 0), source1(i, 1)) if j == 0 else x) * iW
def tolerance1(i: Nat) -> Real:
    h = (B1(i + 1) - B1(i)) / 2
    return 2.7495e-105 * (3 + 1 / sqrt(h) + 0.000002 / h + abs(C1(i)) * 1e-05)
def vdegree1(n: Nat, i: Nat, h: Real, scale: Real, tol: Real) -> Nat:
    return 0 if n == 0 else (n if tol < (abs(window1(0, i, n - 1)) + abs(window1(1, i, n - 1)) * scale) * h ** (n - 1) else vdegree1(n - 1, i, h, scale, tol))
@table(N1)
def degV1(i: Nat) -> Nat:
    return 0 if i == mid1 else vdegree1(max(deg0(source1(i, 0)), deg0(source1(i, 1))) + 1, i, radius1(i), 1.824e-06 * (1 + centre1(i) ** 2), tolerance1(i))

@table(N1 + 1)
def offV1(i: Nat) -> Nat:
    return 0 if i == 0 else offV1(i - 1) + degV1(i - 1)

def rowV1(n: Nat, lo: Nat, p: Nat) -> Nat:
    return lo if n < 2 else (rowV1(n - n // 2, lo + n // 2, p) if offV1(lo + n // 2) <= p else rowV1(n // 2, lo, p))

@table(2, offV1(N1))
def G1(w: Nat, p: Nat) -> Real:
    i = rowV1(N1, 0, p)
    j = p - offV1(i)
    return window1(w, i, j) * centre1(i) ** j
def series1(w: Nat, i: Nat, j: Nat) -> Real:
    p = offV1(i)
    n = min(j + 1, degV1(i))
    return sum(G1(1, p + k) * binom(k + 1, j + 1) for k in range(n)) if w == 1 else (sum(G1(0, p + k) for k in range(n)) - log(abs(centre1(i))) - g0 if j == 0 else sum(G1(0, p + k + 1) * binom(k, j - 1) for k in range(n - 1)) - recip(j))
def term1(i: Nat, j: Nat, z: Real, scale: Real) -> Real:
    return (abs(series1(0, i, j)) + abs(series1(1, i, j)) * scale) * z ** j
def fewer1(n: Nat, i: Nat, z: Real, scale: Real, tol: Real) -> Nat:
    return 0 if n == 0 else (n if tol < term1(i, n - 1, z, scale) else fewer1(n - 1, i, z, scale, tol))
def more1(left: Nat, i: Nat, z: Real, scale: Real, tol: Real) -> Nat:
    return 177 if left == 0 else (more1(left - 1, i, z, scale, tol) if tol < term1(i, 177 - left, z, scale) else fewer1(177 - left, i, z, scale, tol))
@table(N1)
def deg1(i: Nat) -> Nat:
    h = radius1(i)
    return 0 if i == mid1 else more1(177 - degV1(i), i, h / (abs(centre1(i)) - h), 1.824e-06 * (1 + centre1(i) ** 2), tolerance1(i))

@table(N1 + 1)
def off1(i: Nat) -> Nat:
    return 0 if i == 0 else off1(i - 1) + deg1(i - 1)

def row1(n: Nat, lo: Nat, p: Nat) -> Nat:
    return lo if n < 2 else (row1(n - n // 2, lo + n // 2, p) if off1(lo + n // 2) <= p else row1(n // 2, lo, p))

@table(2, off1(N1))
def F1(w: Nat, p: Nat) -> Real:
    i = row1(N1, 0, p)
    j = p - off1(i)
    return series1(w, i, j) * centre1(i) ** (j + 2 * w) * recip(j + 1)
# Left out here: 147 repetitive lines, which define horner1, prim1, jump1, up1, down1, gap1, edge1, find1, kink2, advance2, V2, last2 and more.

# A3. The last sweeps are evaluated at Chebyshev nodes of a dyadic mesh, interpolated, and rounded to short exact numbers.
@table(57, 224)
def cosine(d: Nat, k: Nat) -> Real:
    return cos(pi * k / (2 * d)) if k < 4 * d else 0
@table(56, 56)
def chebyshev(n: Nat, k: Nat) -> Real:
    return (1 if k == n else 0) if n < 2 else (0 if k == 0 else 2 * chebyshev(n - 1, k - 1)) - chebyshev(n - 2, k)
@table(57, 56, 28)
def lagrange(d: Nat, k: Nat, j: Nat) -> Real:
    return 0 if d <= k or d <= 2 * j else trim(sum(chebyshev(k + 2 * l, k) * cosine(d, (k + 2 * l) * (2 * j + 1) % (4 * d)) * (1 if k + l == 0 else 2) for l in range((d - k + 1) // 2)) / (2 * d if 2 * j + 1 == d else d))

def shape3(i: Nat) -> Nat: ...
def dsize3(i: Nat) -> Nat: ...
def deg3(i: Nat) -> Nat: ...
N3 = shape3(0)
mid3 = shape3(1)
@table(N3)
def size3(i: Nat) -> Nat:
    return shape3(2) if i == 0 else size3(i - 1) + dsize3(i) - 64
def H3(i: Nat) -> Real:
    return P2(size3(i))
@table(N3 + 1)
def X3(i: Nat) -> Real:
    return -sum(2 * H3(k) for k in range(mid3)) if i == 0 else X3(i - 1) + 2 * H3(i - 1)
@table(N3)
def C3(i: Nat) -> Real:
    return W * (X3(i) + H3(i))

@table(N3 + 1)
def off3(i: Nat) -> Nat:
    return 0 if i == 0 else off3(i - 1) + deg3(i - 1)

def row3(n: Nat, lo: Nat, p: Nat) -> Nat:
    return lo if n < 2 else (row3(n - n // 2, lo + n // 2, p) if off3(lo + n // 2) <= p else row3(n // 2, lo, p))

def point3(i: Nat, j: Nat) -> Real:
    return -1 / (C3(i) + W * H3(i) * cosine(deg3(i), 2 * j + 1))
@table(N3, 4)
def reach3(i: Nat, k: Nat) -> Nat:
    return find2(N2, 0, (a1 if k < 2 else a2) + point3(i, (1 - k % 2) * (deg3(i) - 1)))
@table(N3)
def falloff3(i: Nat) -> Nat:
    return lg(1 + C3(i) ** 2)
@table(2, off3(N3))
def sample3(w: Nat, p: Nat) -> Real:
    i = row3(N3, 0, p)
    v = point3(i, p - off3(i))
    y1 = a1 + v
    y2 = a2 + v
    k = find2(reach3(i, 1) + 1 - reach3(i, 0), reach3(i, 0), y1)
    l = find2(reach3(i, 3) + 1 - reach3(i, 2), reach3(i, 2), y2)
    mean = (gap2(w, k, l) + (prim2(w, l, y2) - prim2(w, k, y1))) * iW
    return trim(mean - g0 - log(abs(v))) if w == 0 else cut(mean * v * v, spare * P2(6144 - falloff3(i)))
@table(2, 56)
def quantum3(w: Nat, k: Nat) -> Real:
    return P2(lg((2.2912e-106 if w == 0 else 1.2562e-100) * iW ** k / (k + 1)))
@table(2, 56)
def perquantum3(w: Nat, k: Nat) -> Real:
    return iW ** k / (k + 1) / quantum3(w, k)
def fit3(w: Nat, i: Nat, k: Nat) -> Real:
    d = deg3(i)
    p = off3(i)
    x = sum(lagrange(d, k, j) * (sample3(w, p + j) + sample3(w, p + d - 1 - j) if k % 2 == 0 else sample3(w, p + j) - sample3(w, p + d - 1 - j)) for j in range((d + 1) // 2))
    e = (3072 if w == 0 else falloff3(i)) - (3063 - size3(i))
    y = x * perquantum3(w, k) * P2(e)
    return (nearest(y) if 44 < d or 3076 < falloff3(i) or abs(y) < P2odd(3199) else y) * (quantum3(w, k) * P2(6144 - e) * P2(6144 - size3(i)) ** k)
def B3(i: Nat) -> Real:
    return W * X3(i)
@table(2, off3(N3))
def F3(w: Nat, p: Nat) -> Real:
    i = row3(N3, 0, p)
    return fit3(w, i, p - off3(i))
# Left out here: 69 repetitive lines, which define horner3, prim3, jump3, up3, down3, gap3, edge3, find3, shape4, dsize4, deg4, size4 and more.

@table(2, 56)
def perquantum4(w: Nat, k: Nat) -> Real:
    return factorial(k) * iW ** k / quantum4(w, k)
def fit4(w: Nat, i: Nat, k: Nat) -> Real:
    d = deg4(i)
    p = off4(i)
    x = sum(lagrange(d, k, j) * (sample4(w, p + j) + sample4(w, p + d - 1 - j) if k % 2 == 0 else sample4(w, p + j) - sample4(w, p + d - 1 - j)) for j in range((d + 1) // 2))
    e = (3072 if w == 0 else falloff4(i))
    y = x * perquantum4(w, k) * P2(e)
    return nearest(y) * (quantum4(w, k) * P2(6144 - e) * P2(6144 - size4(i)) ** k)

# The final mesh adds three constant pieces, at zero and at both ends. Its breakpoints are bn / den, and its centres cn / den.
N = shape4(3)
mid = shape4(4)
def cellof(i: Nat) -> Nat:
    return i - 1 if i < mid else i - 2
@table(N + 1)
def bn(i: Nat) -> Real:
    return -(Y + A) * den if i == 0 else (A - Y) * den if i == 1 else -den / Y if i == mid else den / Y if i == mid + 1 else (Y - A) * den if i + 1 == N else (Y + A) * den if i == N else X4(cellof(i)) * Wn
def special(i: Nat) -> Nat:
    return 1 if i == 0 or i == mid or i + 1 == N else 0
@table(N)
def cn(i: Nat) -> Real:
    return (bn(i) + bn(i + 1)) / 2 if special(i) == 1 else (X4(cellof(i)) + H4(cellof(i))) * Wn
@table(N)
def deg(i: Nat) -> Nat:
    return 1 if special(i) == 1 else deg4(cellof(i))

@table(N + 1)
def off(i: Nat) -> Nat:
    return 0 if i == 0 else off(i - 1) + deg(i - 1)

def row(n: Nat, lo: Nat, p: Nat) -> Nat:
    return lo if n < 2 else (row(n - n // 2, lo + n // 2, p) if off(lo + n // 2) <= p else row(n // 2, lo, p))

# D(w, off(i) + k) is the k-th derivative of trial function w at the centre of piece i.
@table(2, off(N))
def D(w: Nat, p: Nat) -> Real:
    i = row(N, 0, p)
    return (0 if w == 1 else -g0 if i == mid else log(Y)) if special(i) == 1 else fit4(w, cellof(i), p - off(i))

# A4. Cells: the common refinement of the mesh's images under a1 - x, a2 - x, 1 / x and (for w = 0) x.
# The image of breakpoint j under map k is the exact fraction pn / (pd * den).
def pn(k: Nat, j: Nat) -> Real:
    return an - bn(j) if k == 0 else an + Wn - bn(j) if k == 1 else bn(j) if k == 3 else den * den if 0 < bn(j) else -(den * den)
def pd(k: Nat, j: Nat) -> Real:
    return 1 if k == 0 or k == 1 or k == 3 else abs(bn(j))
def before(k: Nat, j: Nat, l: Nat, i: Nat) -> Nat:
    return 1 if pn(k, j) * pd(l, i) < pn(l, i) * pd(k, j) else 0

def holder(n: Nat, lo: Nat, k: Nat, l: Nat, i: Nat) -> Nat:
    return lo if n < 2 else (holder(n - n // 2, lo + n // 2, k, l, i) if before(l, i, k, lo + n // 2) == 1 else holder(n // 2, lo, k, l, i))


def holder3(n: Nat, lo: Nat, l: Nat, i: Nat) -> Nat:
    return lo if n < 2 else (holder3(n - n // 2, lo + n // 2, l, i) if before(l, i, 3, lo + n // 2) == 0 else holder3(n // 2, lo, l, i))

def holding(k: Nat, code: Nat) -> Nat:
    l = code % 4
    i = code // 4
    return holder3(N, 0, l, i) if k == 3 else holder(N, 0, k, l, i) if k < 2 else holder(mid, 0, 2, l, i) if pn(l, i) < 0 else holder(N - mid - 1, mid + 1, 2, l, i)
@table(4 * (N + 1), 4)
def held(code: Nat, k: Nat) -> Nat:
    return (min(code // 4, N - 1) if k == 3 else code // 4 - 1) if k == code % 4 else holding(k, code)
def earlier(p: Nat, q: Nat) -> Nat:
    return q if before(q % 4, q // 4, p % 4, p // 4) == 1 else p
final = 4 * (mid + 1) + 2
@table(2, 4 * (N + 1))
def successor(w: Nat, code: Nat) -> Nat:
    p = earlier(4 * held(code, 2) + 2, earlier(4 * held(code, 0), 4 * held(code, 1) + 1))
    return code if code == final else code + 4 if code == 4 * mid + 3 else earlier(4 * held(code, 3) + 7, p) if w == 0 else earlier(4 * mid + 3, p) if held(code, 3) < mid else p
@table(2, 4 * (N + 1))
def corner(w: Nat, s: Nat) -> Nat:
    return 4 * mid + 2 if s == 0 else successor(w, corner(w, s - 1))
@table(2)
def M(w: Nat) -> Nat:
    return sum(0 if corner(w, s) == final else 1 for s in range(4 * (N + 1)))
@table(2)
def hole(w: Nat) -> Nat:
    return sum(s if corner(w, s) == 4 * mid + 3 else 0 for s in range(4 * (N + 1)))
def idx(w: Nat, s: Nat, k: Nat) -> Nat:
    return 0 if w + k == 4 else held(corner(w, s), k)
# How many Taylor terms a cell needs.
def terms(w: Nat, z: Real, m: Real, total: Real, weight: Real) -> Nat:
    ratio = (2 * total + 1) * max(7.2740e+105, weight * N * 7.2740e+105 * 1.6585e+95) if w == 0 else 2 * total * (1 + 1 / m ** 2) * 1.3268e+100
    return min(354, 1 + 4 * (lg(ratio) + 1 - 3072) // max(1, 3071 - lg((2 * z) ** 4)))
# Powers of two for cut.
def coarse(x: Real) -> Real:
    return P2(lg(x) + 397)
def fine(w: Nat, i: Nat) -> Real:
    return P2(3068) if w == 0 else P2(6533 - falloff4(min(cellof(i), N4 - 1)))

# ======== Part B. The facts. They hold or fail whatever Part A produced. ========
eps = 1.1766e-103
eps2 = 9.2121e-209
@table(357)
def ifac(k: Nat) -> Real:
    return 1 / factorial(k)
@table(357)
def inverse(k: Nat) -> Real:
    return 0 if k == 0 else 1 / real(k)
@table(413)
def moment(k: Nat) -> Real:
    return cut(2 / (real(k) + 1), P2(3458))
# The coefficient of z^i in (1 - z)^(-n).
@table(60, 357)
def multi(n: Nat, i: Nat) -> Real:
    return 1 if i == 0 else (0 if n == 0 else multi(n - 1, i) + multi(n, i - 1))
# The coefficient of the j-th Chebyshev polynomial in t^k.
@table(357, 358)
def tocheb(k: Nat, j: Nat) -> Real:
    return 0 if k < j else (1 if k == 0 else (tocheb(k - 1, j + 1) + real(0 if j == 0 else 2 if j == 1 else 1) * tocheb(k - 1, j - 1)) / 2)

# B1. The pieces, their sizes and their integrals.
@table(N + 1)
def b(i: Nat) -> Real:
    return bn(i) / den
@table(N)
def c(i: Nat) -> Real:
    return cn(i) / den
assert all(b(i) < b(i + 1) for i in range(N))
assert all(bn(i) != 0 for i in range(N + 1))
def prim(w: Nat, i: Nat, x: Real) -> Real:
    d = x - c(i)
    return sum(D(w, off(i) + k) * (d ** (k + 1) * ifac(k + 1)) for k in range(deg(i)))
@table(2, N)
def peak(w: Nat, i: Nat) -> Real:
    d = max(b(i + 1) - c(i), c(i) - b(i))
    return sum(abs(D(w, off(i) + k)) * (d ** k * ifac(k)) for k in range(deg(i)))
top = real(247)
assert all(peak(w, i) <= top for i in range(N) for w in range(2))
@table(2, N)
def left(w: Nat, i: Nat) -> Real:
    return prim(w, i, b(i))
@table(2, N)
def mass(w: Nat, i: Nat) -> Real:
    return prim(w, i, b(i + 1)) - left(w, i)
@table(2, N + 1 - mid)
def up(w: Nat, j: Nat) -> Real:
    return 0 if j == 0 else up(w, j - 1) + mass(w, mid + (j - 1))
@table(2, mid + 1)
def down(w: Nat, j: Nat) -> Real:
    return 0 if j == 0 else down(w, j - 1) + mass(w, mid - j)
def cum(w: Nat, i: Nat) -> Real:
    return up(w, i - mid) - down(w, mid - i)
def gap(w: Nat, i: Nat, k: Nat) -> Real:
    return 0 if i == k else (cum(w, k) - left(w, k)) - (cum(w, i) - left(w, i))

# B2. The cells cover 1 / Y < |u| < Y, and each lies in one piece of each image of the mesh.
def T(w: Nat, s: Nat) -> Real:
    return pn(corner(w, s) % 4, corner(w, s) // 4) / (pd(corner(w, s) % 4, corner(w, s) // 4) * den)
assert all(hole(w) < M(w) and T(w, 0) == -Y and T(w, hole(w)) == -1 / Y and T(w, hole(w) + 1) == 1 / Y and T(w, M(w)) == Y for w in range(2))
assert all(corner(w, s) // 4 <= N for w in range(2) for s in range(M(w) + 1))
assert all(T(w, s) < T(w, s + 1) for w in range(2) for s in range(M(w)))
assert all(s == hole(w) or 0 < bn(idx(w, s, 2)) * bn(idx(w, s, 2) + 1) and all(idx(w, s, k) < N and before(corner(w, s) % 4, corner(w, s) // 4, k, idx(w, s, k) + (1 - k // 3)) == 0 and before(k, idx(w, s, k) + k // 3, corner(w, s + 1) % 4, corner(w, s + 1) // 4) == 0 for k in range(4 - w)) for w in range(2) for s in range(M(w)))

# B3. On the cell u = m - h t, |t| < 1, the residual of equation w is within rem of the polynomial with coefficients R.
# For w = 0 this bounds the residual by eps, and returns its integral against sigma. For w = 1 it returns a bound on its L1 norm.


def cell(w: Nat, s: Nat) -> Real:
    m = (T(w, s) + T(w, s + 1)) / 2
    h = (T(w, s + 1) - T(w, s)) / 2
    v = 1 / m
    z = h * v
    i1 = idx(w, s, 0)
    i2 = idx(w, s, 1)
    i3 = idx(w, s, 2)
    i4 = idx(w, s, 3)
    o1 = off(i1)
    o3 = off(i3)
    o4 = off(i4)
    d0 = deg(i1) if cn(i2) - cn(i1) == Wn else 0
    d1 = deg(i1) - d0
    d2 = max(deg(i2), d0)
    d3 = deg(i3)
    d4 = deg(i4)
    n = max(max(d1, d2) + 1, max(d3, d4))
    x1 = a1 - m - c(i1)
    x2 = a2 - m - c(i2)
    x3 = v - c(i3)
    x4 = m - c(i4)
    @table(d2)
    def D2(k: Nat) -> Real:
        return (D(w, off(i2) + k) if k < deg(i2) else 0) - (D(w, o1 + k) if k < d0 else 0)
    p1c = x1 ** 6
    @table(min(d1 + 1, 6))
    def p1a(k: Nat) -> Real:
        return x1 ** k
    @table((d1 + 1 + 5) // 6)
    def p1b(k: Nat) -> Real:
        return p1c ** k
    @table(d1 + 1)
    def p1(k: Nat) -> Real:
        return p1a(k % 6) * p1b(k // 6) * ifac(k)
    p2c = x2 ** 6
    @table(min(d2 + 1, 6))
    def p2a(k: Nat) -> Real:
        return x2 ** k
    @table((d2 + 1 + 5) // 6)
    def p2b(k: Nat) -> Real:
        return p2c ** k
    @table(d2 + 1)
    def p2(k: Nat) -> Real:
        return p2a(k % 6) * p2b(k // 6) * ifac(k)
    p3c = x3 ** 6
    @table(min(d3, 6))
    def p3a(k: Nat) -> Real:
        return x3 ** k
    @table((d3 + 5) // 6)
    def p3b(k: Nat) -> Real:
        return p3c ** k
    @table(d3)
    def p3(k: Nat) -> Real:
        return p3a(k % 6) * p3b(k // 6) * ifac(k)
    p4c = x4 ** 6
    @table(min(d4, 6))
    def p4a(k: Nat) -> Real:
        return x4 ** k
    @table((d4 + 5) // 6)
    def p4b(k: Nat) -> Real:
        return p4c ** k
    @table(d4)
    def p4(k: Nat) -> Real:
        return p4a(k % 6) * p4b(k // 6) * ifac(k)
    pvc = v ** 6
    @table(min(d3, 6))
    def pva(k: Nat) -> Real:
        return v ** k
    @table((d3 + 5) // 6)
    def pvb(k: Nat) -> Real:
        return pvc ** k
    @table(d3)
    def pv(k: Nat) -> Real:
        return pva(k % 6) * pvb(k // 6) * ifac(k)
    phc = h ** 6
    @table(min(n, 6))
    def pha(k: Nat) -> Real:
        return h ** k
    @table((n + 5) // 6)
    def phb(k: Nat) -> Real:
        return phc ** k
    @table(n)
    def ph(k: Nat) -> Real:
        return pha(k % 6) * phb(k // 6) * ifac(k)
    @table(d3)
    def e(k: Nat) -> Real:
        return sum(D(w, o3 + (k + l)) * p3(l) for l in range(d3 - k)) * pv(k)
    total = sum(abs(e(k)) for k in range(d3))
    q = max(n, terms(w, z, m, total, peak(1, i4) * h))
    nc = min(q, max(n, terms(w, z, m, total, 0)))
    pzc = z ** 6
    @table(min(q, 6))
    def pza(k: Nat) -> Real:
        return z ** k
    @table((q + 5) // 6)
    def pzb(k: Nat) -> Real:
        return pzc ** k
    @table(q)
    def pz(k: Nat) -> Real:
        return pza(k % 6) * pzb(k // 6)
    scale = v ** (2 * w)
    def window(j: Nat) -> Real:
        return gap(w, i1, i2) + (sum(D2(l) * p2(l + 1) for l in range(d2)) - sum(D(w, o1 + l) * p1(l + 1) for l in range(d1))) if j == 0 else sum(D2(j - 1 + l) * p2(l) for l in range(d2 - (j - 1))) - sum(D(w, o1 + (j - 1 + l)) * p1(l) for l in range(d1 - (j - 1)))
    def source(j: Nat) -> Real:
        return (log(abs(m)) + g0 if j == 0 else -inverse(j)) if w == 0 else 0
    @table(q)
    def R(j: Nat) -> Real:
        return cut((window(j) * ph(j) * iW if j < n else 0) - (scale * sum(e(k) * multi(k + 2 * w, j - k) for k in range(min(j + 1, d3))) + source(j)) * pz(j), fine(w, i1))
    rem = (scale * sum(abs(e(k)) * multi(k + 2 * w, q - k) for k in range(d3)) + (1 if w == 0 else 0)) * abs(z) ** q / (1 - abs(z)) ** (d3 + 2)
    sup = sum(abs(sum(R(j + 2 * l) * tocheb(j + 2 * l, j) for l in range((nc - j + 1) // 2))) for j in range(nc)) + sum(abs(R(nc + j)) for j in range(q - nc)) + rem
    big = coarse(peak(1, i4))
    @table(d4)
    def S(j: Nat) -> Real:
        return cut(sum(D(1, o4 + (j + l)) * p4(l) for l in range(d4 - j)) * ph(j), big)
    def tested(j: Nat) -> Real:
        x = sum(S(j % 2 + 2 * l) * moment(j % 2 + 2 * l + j) for l in range((d4 - j % 2 + 1) // 2))
        return x if j % 2 == 0 else -x
    return ((h * sum(R(j) * tested(j) for j in range(q)) if sup <= eps and 2 * h * (peak(1, i4) * rem) <= eps2 else 1) if w == 0 else 2 * h * sup) if abs(z) < 1 else 1
@table(2, max(M(0), M(1)))
def result(w: Nat, s: Nat) -> Real:
    return cell(w, s) if s < M(w) and s != hole(w) else 0
assert all(result(w, s) < 1 for w in range(2) for s in range(M(w)))
pairing = sum(result(0, s) for s in range(M(0)))
delta = sum(result(1, s) for s in range(M(1))) + 2 / Y * top
norm = cum(1, N) - cum(1, 0)

# B4. The three constant pieces, which take care of |u| > Y and |u| < 1 / Y.
j1 = holder(N, 0, 0, 3, mid + 1)
j2 = holder(N, 0, 1, 3, mid + 1)
assert 0 < W and -A < a1 and a2 < A and 2 * A + 2 <= Y and 0 < mid and mid + 1 < N
assert b(0) == -(Y + A) and b(1) == A - Y and b(mid) == -1 / Y and b(mid + 1) == 1 / Y and b(N - 1) == Y - A and b(N) == Y + A
assert deg(0) == 1 and deg(mid) == 1 and deg(N - 1) == 1 and D(1, off(0)) == 0 and D(1, off(mid)) == 0 and D(1, off(N - 1)) == 0
assert j1 < N and j2 < N and bn(j1) <= an - den / Y and an - den / Y <= bn(j1 + 1) and bn(j2) <= an + Wn - den / Y and an + Wn - den / Y <= bn(j2 + 1)
ends = max(abs(D(0, off(0)) - log(Y)), abs(D(0, off(N - 1)) - log(Y))) + A / (Y - A)
outer = ends + A / (Y - A) + abs(D(0, off(mid)) + g0)
inner = ends + abs((gap(0, j1, j2) + (prim(0, j2, a2 - 1 / Y) - prim(0, j1, a1 - 1 / Y))) / W - g0) + 2 * top * (2 / Y) / W
assert outer <= eps and inner <= eps

# B5. Doeblin's condition. visit(j, t, i) bounds from below the weight with which x in grid cell i reaches target interval t.
def grid(i: Nat) -> Real: ...
def first(i: Nat) -> Nat: ...
def length(i: Nat) -> Nat: ...
def ugrid(i: Nat) -> Real: ...
K = count(4)
L = count(5)
steps = count(6)
targets = count(7)
def tedge(t: Nat) -> Nat: ...
def beta(t: Nat) -> Real: ...
@table(steps + 2, targets, K + 1)
def running(j: Nat, t: Nat, i: Nat) -> Real:
    return 0 if i == 0 else running(j, t, i - 1) + (grid(i) - grid(i - 1)) / W * (real(1 if first(i - 1) <= tedge(t) and tedge(t + 1) <= first(i - 1) + length(i - 1) else 0) if j == 0 else running(j - 1, t, first(i - 1) + length(i - 1)) - running(j - 1, t, first(i - 1)))
@table(steps + 2, targets, K)
def visit(j: Nat, t: Nat, i: Nat) -> Real:
    return running(j, t, i + 1) - running(j, t, i)
assert all(tedge(t) < tedge(t + 1) and tedge(t + 1) <= K for t in range(targets)) and ugrid(0) <= -(A + 1) and A + 1 < ugrid(L)
assert all(first(i) + length(i) <= K for i in range(K + L))
assert all(grid(i) < grid(i + 1) and (length(i) == 0 or 0 < grid(i) * grid(i + 1) and a1 - 1 / grid(i + 1) <= grid(first(i)) and grid(first(i) + length(i)) <= a2 - 1 / grid(i)) for i in range(K))
assert all(a1 - ugrid(i) <= grid(first(K + i)) and grid(first(K + i) + length(K + i)) <= a2 - ugrid(i + 1) and all(beta(t) * W <= sum(visit(steps + j, t, first(K + i) + l) for l in range(length(K + i))) for j in range(2) for t in range(targets)) for i in range(L))
alpha = sum(beta(t) * (grid(tedge(t + 1)) - grid(tedge(t))) for t in range(targets))
assert 0 < alpha and alpha <= 1 and 0 < norm

# B6. The bound. Its error is the product of the two residuals.
error = M(0) * eps2 + (steps + 3) * delta / alpha * eps
lower = 0.0437661780939207777613595004228973982369205628788543661302476130490979694378118228190750151718364805811077814213663176200263752938086623921295960267990971085140484302945796197914460628307144057786972814843
upper = 0.0437661780939207777613595004228973982369205628788543661302476130490979694378118228190750151718364805811077814213663176200263752938086623921295960267990971085140484302945796197914460628307144057786973835187
assert (lower - g0) * norm < pairing - error and pairing + error < (upper - g0) * norm
```

The certificate's arrays, by value or by size: stream: 4910276; dwidth: 2 × 8 × 80003; isinner: 159282; dexpo: 2 × 2 × 85071; count = [355, 0, 0, 0, 1929, 482, 4, 72]; grid: 1930; ugrid: 483; first: 2411; length: 2411; tedge: 73; beta: 72; shape3 = [182083, 104451, 3422, 182086, 104452]; dsize3: 182083; deg3: 182083; shape4 = [277977, 160713, 3420, 277980, 160714]; dsize4: 277977; deg4: 277977.

## Proof

Comments that start with `-->` or `/->` are Lean's own output: what is new in the first goal and its hypotheses before the next tactic, apart from very long entries. In them, … is a subterm that hasn't changed since that goal or hypothesis was last shown.

```lean
noncomputable section
namespace Anderson
open Filter Topology

/-! ## Part 1. The variational principle -/

def Avg (a W : ℝ) (f : ℝ → ℝ) (u : ℝ) : ℝ := (∫ x in (a - u)..(a + W - u), f x) / W
def Pop (a W : ℝ) (g : ℝ → ℝ) : ℝ → ℝ := Avg a W (fun x => g x⁻¹)
def LI (f : ℝ → ℝ) : Prop := ∀ p q, IntervalIntegrable f volume p q
/-- `g` is measurable and within `e` of `c`. -/
def Near (g : ℝ → ℝ) (c e : ℝ) : Prop := Measurable g ∧ ∀ x, |g x - c| ≤ e

section
variable {a W c e : ℝ} {f g σ : ℝ → ℝ}

lemma Near.norm (h : Near g c e) (x : ℝ) : ‖g x‖ ≤ e + |c| := by
  have := h.2 x
  --> this : |g x - c| ≤ e
  have := abs_sub_abs_le_abs_sub (g x) c
  --> this : |g x| - |c| ≤ |g x - c|
  rw [Real.norm_eq_abs]; /-> ⊢ |g x| ≤ e + |c| -/ linarith

lemma Near.li (h : Near g c e) : LI g := fun _ _ =>
  (intervalIntegrable_const (c := e + |c|)).mono_fun' h.1.aestronglyMeasurable (ae_of_all _ h.norm)

lemma Near.inv (h : Near g c e) : Near (fun x => g x⁻¹) c e :=
  ⟨h.1.comp measurable_inv, fun _ => h.2 _⟩

lemma LI.add (hf : LI f) (hg : LI g) : LI (fun x => f x + g x) := fun p q => (hf p q).add (hg p q)
lemma li_const (c : ℝ) : LI (fun _ => c) := fun _ _ => intervalIntegrable_const

lemma avg_cont (hf : LI f) : Continuous (Avg a W f) := by
  have h := intervalIntegral.continuous_primitive hf 0
  --> h : Continuous fun b => ∫ (x : ℝ) in 0..b, f x
  have : Avg a W f = fun u => ((∫ x in (0:ℝ)..(a + W - u), f x) - ∫ x in (0:ℝ)..(a - u), f x) / W := by
    ext u; rw [intervalIntegral.integral_interval_sub_left (hf _ _) (hf _ _)]; /-> u : ℝ  ⊢ Avg a W f u = (∫ (x : ℝ) in a - u..a + W - u, f x) / W -/ rfl
  rw [this]
  --> ⊢ Continuous fun u => ((∫ (x : ℝ) in 0..a + W - u, f x) - ∫ (x : ℝ) in 0..a - u, f x) / W
  exact ((h.comp (by fun_prop)).sub (h.comp (by fun_prop))).div_const _

lemma avg_const (hW : 0 < W) (c u : ℝ) : Avg a W (fun _ => c) u = c := by
  simp [Avg]; /-> ⊢ W * c / W = c -/ field_simp

lemma avg_add (hf : LI f) (hg : LI g) (u : ℝ) :
    Avg a W (fun x => f x + g x) u = Avg a W f u + Avg a W g u := by
  simp only [Avg]; /-> ⊢ (∫ (x : ℝ) in a - u..a + W - u, f x + g x) / W = (∫ (x : ℝ) in a - u..a + W - u, f x) / W + (∫ (x : ℝ) in a - u..a + W - u, g x) / W -/ rw [intervalIntegral.integral_add (hf _ _) (hg _ _), add_div]

lemma avg_affine (hW : 0 < W) (hf : LI f) (p q u : ℝ) :
    Avg a W (fun x => p * f x + q) u = p * Avg a W f u + q := by
  rw [avg_add (fun s t => (hf s t).const_mul p) (li_const q), avg_const hW]
  --> ⊢ Avg a W (fun x => p * f x) u + q = p * Avg a W f u + q
  simp [Avg, mul_div_assoc]

lemma avg_near (hW : 0 < W) (hf : LI f) (u : ℝ)
    (h : ∀ x, a - u ≤ x → x ≤ a + W - u → |f x - c| ≤ e) : |Avg a W f u - c| ≤ e := by
  have h1 := avg_affine (a := a) hW hf 1 (-c) u
  --> h1 : Avg a W (fun x => 1 * f x + -c) u = 1 * Avg a W f u + -c
  simp only [one_mul, ← sub_eq_add_neg] at h1
  --> h1 : Avg a W (fun x => f x - c) u = Avg a W f u - c
  rw [← h1, Avg, abs_div, abs_of_pos hW, div_le_iff₀ hW]
  --> ⊢ |∫ (x : ℝ) in a - u..a + W - u, f x - c| ≤ e * W
  have := intervalIntegral.norm_integral_le_of_norm_le_const (a := a - u) (b := a + W - u) (C := e)
    (f := fun x => f x - c) (fun x hx => by
      --> x : ℝ;  hx : x ∈ Set.uIoc (a - u) (a + W - u)  ⊢ ‖f x - c‖ ≤ e
      rw [Set.uIoc_of_le (by linarith)] at hx
      --> hx : x ∈ Set.Ioc (a - u) (a + W - u)
      exact h x hx.1.le hx.2)
  --> this : ‖∫ (x : ℝ) in a - u..a + W - u, f x - c‖ ≤ e * |a + W - u - (a - u)|
  rwa [show a + W - u - (a - u) = W by ring, abs_of_pos hW] at this

lemma Near.pop (hW : 0 < W) (h : Near g c e) : Near (Pop a W g) c e :=
  ⟨(avg_cont h.inv.li).measurable, fun u => avg_near hW h.inv.li u (fun _ _ _ => h.2 _)⟩

lemma Near.iter (a : ℝ) (hW : 0 < W) (h : Near g c e) (n : ℕ) : Near ((Pop a W)^[n] g) c e := by
  induction n with
  --> ⊢ Near ((Pop a W)^[0] g) c e
  | zero => exact h
  --> ih : Near ((Pop a W)^[n] g) c e  ⊢ Near ((Pop a W)^[n + 1] g) c e
  | succ n ih => rw [Function.iterate_succ_apply']; /-> ⊢ Near (Pop a W ((Pop a W)^[n] g)) c e -/ exact ih.pop hW

lemma iter_affine (hW : 0 < W) (h : Near g c e) (p q : ℝ) (n : ℕ) :
    (Pop a W)^[n] (fun x => p * g x + q) = fun x => p * (Pop a W)^[n] g x + q := by
  induction n with
  --> ⊢ ((Pop a W)^[0] fun x => p * g x + q) = fun x => p * (Pop a W)^[0] g x + q
  | zero => rfl
  | succ n ih =>
    --> ih : ((Pop a W)^[n] fun x => p * g x + q) = fun x => p * (Pop a W)^[n] g x + q
    --> ⊢ ((Pop a W)^[n + 1] fun x => p * g x + q) = fun x => p * (Pop a W)^[n + 1] g x + q
    simp only [Function.iterate_succ_apply', ih]
    --> ⊢ (Pop a W fun x => p * (Pop a W)^[n] g x + q) = fun x => p * Pop a W ((Pop a W)^[n] g) x + q
    ext u; /-> u : ℝ  ⊢ Pop a W (fun x => p * (Pop a W)^[n] g x + q) u = p * Pop a W ((Pop a W)^[n] g) u + q -/ exact avg_affine hW (h.iter a hW n).inv.li p q u

/-- In `m` steps, oscillations shrink by the factor `1 - α`. -/
def Mix (a W : ℝ) (m : ℕ) (α : ℝ) : Prop :=
  ∀ g c e, Near g c e → ∃ c', Near ((Pop a W)^[m] g) c' ((1 - α) * e)

lemma Near.mul_int (h : Near g c e) (hσ : Integrable σ) : Integrable (fun x => σ x * g x) :=
  hσ.mul_bdd h.1.aestronglyMeasurable (ae_of_all _ h.norm)

lemma Near.pair (h : Near g c e) (hσ : Integrable σ) :
    |(∫ x, σ x * g x) - (∫ x, σ x) * c| ≤ (∫ x, |σ x|) * e := by
  rw [← integral_mul_const, ← integral_mul_const, ← integral_sub (h.mul_int hσ) (hσ.mul_const c),
    ← Real.norm_eq_abs]
  --> ⊢ ‖∫ (a : ℝ), σ a * g a - σ a * c‖ ≤ ∫ (a : ℝ), |σ a| * e
  refine norm_integral_le_of_norm_le (hσ.abs.mul_const e) (ae_of_all _ fun x => ?_)
  --> x : ℝ  ⊢ ‖σ x * g x - σ x * c‖ ≤ |σ x| * e
  rw [← mul_sub, Real.norm_eq_abs, abs_mul]
  --> ⊢ |σ x| * |g x - c| ≤ |σ x| * e
  exact mul_le_mul_of_nonneg_left (h.2 x) (abs_nonneg _)

lemma avg_kernel (hW : 0 < W) (f : ℝ → ℝ) (u : ℝ) :
    Avg a W f u = ∫ x, (Set.Ioc a (a + W)).indicator (fun _ => W⁻¹) (u + x) * f x := by
  rw [Avg, intervalIntegral.integral_of_le (by linarith), ← integral_indicator measurableSet_Ioc,
    ← integral_div]
  --> ⊢ ∫ (a_1 : ℝ), (Set.Ioc (a - u) (a + W - u)).indicator f a_1 / W ∂volume = …
  congr 1; ext x
  --> x : ℝ
  --> ⊢ (Set.Ioc (a - u) (a + W - u)).indicator f x / W = (Set.Ioc a (a + W)).indicator (fun x => W⁻¹) (u + x) * f x
  have : x ∈ Set.Ioc (a - u) (a + W - u) ↔ u + x ∈ Set.Ioc a (a + W) := by
    simp only [Set.mem_Ioc]; /-> ⊢ a - u < x ∧ x ≤ a + W - u ↔ a < u + x ∧ u + x ≤ a + W -/ constructor <;> rintro ⟨_, _⟩ <;> constructor <;> linarith
  simp only [Set.indicator_apply, this]
  --> ⊢ (if u + x ∈ Set.Ioc a (a + W) then f x else 0) / W = (if u + x ∈ Set.Ioc a (a + W) then W⁻¹ else 0) * f x
  split_ifs <;> ring

lemma avg_swap (hW : 0 < W) (h : Near g c e) (hσ : Integrable σ) :
    Integrable (fun x => Avg a W σ x * g x) ∧ ∫ u, σ u * Avg a W g u = ∫ x, Avg a W σ x * g x := by
  set K := (Set.Ioc a (a + W)).indicator (fun _ => W⁻¹) with hK
  have hKi : Integrable K := (integrable_indicator_iff measurableSet_Ioc).2 (integrableOn_const (by simp))
  have h1 : Integrable (fun z : ℝ × ℝ => σ z.1 * K (z.1 + z.2)) (volume.prod volume) :=
    (measurePreserving_prod_add (volume : Measure ℝ) volume).integrable_comp_of_integrable (hσ.mul_prod hKi)
  have h2 : Integrable (Function.uncurry fun u x => σ u * K (u + x) * g x) (volume.prod volume) :=
    h1.mul_bdd (h.1.comp measurable_snd).aestronglyMeasurable (ae_of_all _ fun z => h.norm _)
  have e1 : ∀ x, Avg a W σ x * g x = ∫ u, σ u * K (u + x) * g x := fun x => by
    --> x : ℝ  ⊢ Avg a W σ x * g x = ∫ (u : ℝ), σ u * K (u + x) * g x
    rw [avg_kernel hW, ← integral_mul_const]; congr 1; ext u; rw [add_comm u x]; /-> u : ℝ  ⊢ (Set.Ioc a (a + W)).indicator (fun x => W⁻¹) (x + u) * σ u * g x = σ u * K (x + u) * g x -/ ring
  have e2 : ∀ u, σ u * Avg a W g u = ∫ x, σ u * K (u + x) * g x := fun x => by
    --> x : ℝ  ⊢ σ x * Avg a W g x = ∫ (x_1 : ℝ), σ x * K (x + x_1) * g x_1
    rw [avg_kernel hW, ← integral_const_mul]; congr 1; ext u; /-> u : ℝ  ⊢ σ x * ((Set.Ioc a (a + W)).indicator (fun x => W⁻¹) (x + u) * g u) = σ x * K (x + u) * g u -/ ring
  simp only [e1, e2]
  --> ⊢ Integrable (fun x => ∫ (u : ℝ), σ u * K (u + x) * g x) volume ∧ ∫ (u : ℝ) (x : ℝ), σ u * K (u + x) * g x = ∫ (x : ℝ) (u : ℝ), σ u * K (u + x) * g x
  exact ⟨h2.integral_prod_right, integral_integral_swap h2⟩

lemma inv_subst (hσ : Integrable σ) :
    Integrable (fun x => σ x⁻¹ / x ^ 2) ∧ ∫ x, σ x = ∫ x, σ x⁻¹ / x ^ 2 := by
  have hs : MeasurableSet ({0}ᶜ : Set ℝ) := (measurableSet_singleton 0).compl
  have hd : ∀ x ∈ ({0}ᶜ : Set ℝ), HasDerivWithinAt (fun x : ℝ => x⁻¹) (-(x ^ 2)⁻¹) {0}ᶜ x :=
    fun x hx => (hasDerivAt_inv hx).hasDerivWithinAt
  have him : (fun x : ℝ => x⁻¹) '' {0}ᶜ = {0}ᶜ := by ext x; /-> x : ℝ  ⊢ x ∈ (fun x => x⁻¹) '' {0}ᶜ ↔ x ∈ {0}ᶜ -/ simp
  have h1 := integral_image_eq_integral_abs_deriv_smul hs hd inv_injective.injOn σ
  --> h1 : ∫ (x : ℝ) in (fun x => x⁻¹) '' {0}ᶜ, σ x = ∫ (x : ℝ) in {0}ᶜ, |(-(x ^ 2)⁻¹)| • σ x⁻¹
  have h2 := integrableOn_image_iff_integrableOn_abs_deriv_smul hs hd inv_injective.injOn σ
  --> h2 : IntegrableOn σ ((fun x => x⁻¹) '' {0}ᶜ) volume ↔ IntegrableOn (fun x => |(-(x ^ 2)⁻¹)| • σ x⁻¹) {0}ᶜ volume
  have e : ∀ x : ℝ, |-(x ^ 2)⁻¹| • σ x⁻¹ = σ x⁻¹ / x ^ 2 := fun x => by
    --> x : ℝ  ⊢ |(-(x ^ 2)⁻¹)| • σ x⁻¹ = σ x⁻¹ / x ^ 2
    rw [abs_neg, abs_of_nonneg (by positivity), smul_eq_mul]; /-> ⊢ (x ^ 2)⁻¹ * σ x⁻¹ = σ x⁻¹ / x ^ 2 -/ ring
  simp only [him, IntegrableOn, restrict_compl_singleton, e] at h1 h2
  --> h1 : ∫ (x : ℝ), σ x = ∫ (x : ℝ), σ x⁻¹ / x ^ 2
  --> h2 : Integrable σ volume ↔ Integrable (fun x => σ x⁻¹ / x ^ 2) volume
  exact ⟨h2.1 hσ, h1⟩

/-- The residual of the stationary density. -/
def sres (a W : ℝ) (σ : ℝ → ℝ) (x : ℝ) : ℝ := Avg a W σ x - σ x⁻¹ / x ^ 2
/-- The residual of the corrector. -/
def fres (a W γ : ℝ) (f : ℝ → ℝ) (u : ℝ) : ℝ := Avg a W f u - f u⁻¹ - Real.log u - γ

lemma near_const (c : ℝ) : Near (fun _ => c) c 0 := ⟨measurable_const, by simp⟩

lemma sres_int (hW : 0 < W) (hσ : Integrable σ) : Integrable (sres a W σ) := by
  have := (avg_swap (a := a) hW (near_const 1) hσ).1
  --> this : Integrable (fun x => Avg a W σ x * 1) volume
  simp only [mul_one] at this
  --> this : Integrable (fun x => Avg a W σ x) volume
  exact this.sub (inv_subst hσ).1

lemma sres_pair (hW : 0 < W) (h : Near g c e) (hσ : Integrable σ) :
    (∫ x, σ x * Pop a W g x) - ∫ x, σ x * g x = ∫ x, sres a W σ x * g x⁻¹ := by
  obtain ⟨i1, e1⟩ := avg_swap (a := a) hW h.inv hσ
  --> i1 : Integrable (fun x => Avg a W σ x * g x⁻¹) volume
  --> e1 : ∫ (u : ℝ), σ u * Avg a W (fun x => g x⁻¹) u = ∫ (x : ℝ), Avg a W σ x * g x⁻¹
  obtain ⟨i2, e2⟩ := inv_subst (h.mul_int hσ)
  --> i2 : Integrable (fun x => σ x⁻¹ * g x⁻¹ / x ^ 2) volume
  --> e2 : ∫ (x : ℝ), σ x * g x = ∫ (x : ℝ), σ x⁻¹ * g x⁻¹ / x ^ 2
  rw [Pop, e1, e2, ← integral_sub i1 i2]
  --> ⊢ ∫ (a_1 : ℝ), Avg a W σ a_1 * g a_1⁻¹ - σ a_1⁻¹ * g a_1⁻¹ / a_1 ^ 2 = ∫ (x : ℝ), sres a W σ x * g x⁻¹
  congr 1; ext x; simp only [sres]; /-> x : ℝ  ⊢ Avg a W σ x * g x⁻¹ - σ x⁻¹ * g x⁻¹ / x ^ 2 = (Avg a W σ x - σ x⁻¹ / x ^ 2) * g x⁻¹ -/ ring

lemma drift (hW : 0 < W) (h : Near g c e) (hσ : Integrable σ) (n : ℕ) :
    |(∫ x, σ x * (Pop a W)^[n] g x) - ∫ x, σ x * g x| ≤ n * ((∫ x, |sres a W σ x|) * e) := by
  induction n with
  --> ⊢ |(∫ (x : ℝ), σ x * (Pop a W)^[0] g x) - ∫ (x : ℝ), σ x * g x| ≤ ↑0 * ((∫ (x : ℝ), |sres a W σ x|) * e)
  | zero => simp
  | succ n ih =>
    --> ih : |(∫ (x : ℝ), σ x * (Pop a W)^[n] g x) - ∫ (x : ℝ), σ x * g x| ≤ ↑n * ((∫ (x : ℝ), |sres a W σ x|) * e)
    --> ⊢ |(∫ (x : ℝ), σ x * (Pop a W)^[n + 1] g x) - ∫ (x : ℝ), σ x * g x| ≤ ↑(n + 1) * ((∫ (x : ℝ), |sres a W σ x|) * e)
    have h0 := sres_pair (a := a) hW (near_const 1) hσ
    --> h0 : (∫ (x : ℝ), σ x * Pop a W (fun x => 1) x) - ∫ (x : ℝ), σ x * 1 = ∫ (x : ℝ), sres a W σ x * 1
    simp only [Pop, avg_const hW, mul_one, sub_self] at h0
    --> h0 : 0 = ∫ (x : ℝ), sres a W σ x
    have h1 := (h.iter a hW n).inv.pair (sres_int (a := a) hW hσ)
    --> h1 : |(∫ (x : ℝ), sres a W σ x * (Pop a W)^[n] g x⁻¹) - (∫ (x : ℝ), sres a W σ x) * c| ≤ (∫ (x : ℝ), |sres a W σ x|) * e
    rw [← h0, ← sres_pair hW (h.iter a hW n) hσ] at h1
    --> h1 : |((∫ (x : ℝ), σ x * Pop a W ((Pop a W)^[n] g) x) - ∫ (x : ℝ), σ x * (Pop a W)^[n] g x) - 0 * c| ≤ (∫ (x : ℝ), |sres a W σ x|) * e
    rw [Function.iterate_succ_apply']
    --> ⊢ |(∫ (x : ℝ), σ x * Pop a W ((Pop a W)^[n] g) x) - ∫ (x : ℝ), σ x * g x| ≤ …
    rw [abs_le] at *
    --> ih : -(↑n * ((∫ (x : ℝ), |sres a W σ x|) * e)) ≤ … ∧ (∫ (x : ℝ), σ x * (Pop a W)^[n] g x) - ∫ (x : ℝ), σ x * g x ≤ …
    --> h1 : -((∫ (x : ℝ), |sres a W σ x|) * e) ≤ … ∧ ((∫ (x : ℝ), σ x * Pop a W ((Pop a W)^[n] g) x) - ∫ (x : ℝ), σ x * (Pop a W)^[n] g x) - 0 * c ≤ (∫ (x : ℝ), |sres a W σ x|) * e
    --> ⊢ -(↑(n + 1) * ((∫ (x : ℝ), |sres a W σ x|) * e)) ≤ … ∧ (∫ (x : ℝ), σ x * Pop a W ((Pop a W)^[n] g) x) - ∫ (x : ℝ), σ x * g x ≤ …
    push_cast; /-> ⊢ -((↑n + 1) * ((∫ (x : ℝ), |sres a W σ x|) * e)) ≤ … ∧ … ≤ (↑n + 1) * ((∫ (x : ℝ), |sres a W σ x|) * e) -/ constructor <;> linarith [h1.1, h1.2, ih.1, ih.2]

lemma ergodic {m : ℕ} {α ε B : ℝ} (hW : 0 < W) (hα : 0 < α) (hα1 : α ≤ 1) (hm : Mix a W m α)
    (h : Near g 0 ε) (hσ : Integrable σ) (hB : m * (∫ x, |sres a W σ x|) / α * ε < B) :
    ∀ᶠ j in atTop, |(∫ x, σ x) * (Pop a W)^[j] g 0 - ∫ x, σ x * g x| ≤ B := by
  set δ := ∫ x, |sres a W σ x| with hδ
  have hδ0 : 0 ≤ δ := integral_nonneg fun _ => abs_nonneg _
  have hε : 0 ≤ ε := (abs_nonneg _).trans (h.2 0)
  have key : ∀ k : ℕ, ∃ n c, Near ((Pop a W)^[n] g) c ((1 - α) ^ k * ε) ∧
      |(∫ x, σ x * (Pop a W)^[n] g x) - ∫ x, σ x * g x| ≤ m * δ / α * (ε - (1 - α) ^ k * ε) := by
    intro k
    --> k : ℕ
    induction k with
    --> ⊢ ∃ n c, Near ((Pop a W)^[n] g) c ((1 - α) ^ 0 * ε) ∧ … ≤ ↑m * δ / α * (ε - (1 - α) ^ 0 * ε)
    | zero => exact ⟨0, 0, by simpa using h, by simp⟩
    | succ k ih =>
      --> ih : ∃ n c, Near ((Pop a W)^[n] g) c ((1 - α) ^ k * ε) ∧ |(∫ (x : ℝ), σ x * (Pop a W)^[n] g x) - ∫ (x : ℝ), σ x * g x| ≤ ↑m * δ / α * (ε - (1 - α) ^ k * ε)
      --> ⊢ ∃ n c, Near ((Pop a W)^[n] g) c ((1 - α) ^ (k + 1) * ε) ∧ … ≤ ↑m * δ / α * (ε - (1 - α) ^ (k + 1) * ε)
      obtain ⟨n, c, h1, h2⟩ := ih
      --> n : ℕ;  c : ℝ;  h1 : Near ((Pop a W)^[n] g) c ((1 - α) ^ k * ε)
      --> h2 : |(∫ (x : ℝ), σ x * (Pop a W)^[n] g x) - ∫ (x : ℝ), σ x * g x| ≤ ↑m * δ / α * (ε - (1 - α) ^ k * ε)
      obtain ⟨c', h3⟩ := hm _ _ _ h1
      --> c' : ℝ;  h3 : Near ((Pop a W)^[m] ((Pop a W)^[n] g)) c' ((1 - α) * ((1 - α) ^ k * ε))
      refine ⟨m + n, c', ?_, ?_⟩
      --> ⊢ Near ((Pop a W)^[m + n] g) c' ((1 - α) ^ (k + 1) * ε)
      · rw [Function.iterate_add_apply, pow_succ', mul_assoc]; /-> ⊢ Near ((Pop a W)^[m] ((Pop a W)^[n] g)) c' ((1 - α) * ((1 - α) ^ k * ε)) -/ exact h3
      --> ⊢ |(∫ (x : ℝ), σ x * (Pop a W)^[m + n] g x) - ∫ (x : ℝ), σ x * g x| ≤ ↑m * δ / α * (ε - (1 - α) ^ (k + 1) * ε)
      · rw [Function.iterate_add_apply]
        --> ⊢ |(∫ (x : ℝ), σ x * (Pop a W)^[m] ((Pop a W)^[n] g) x) - ∫ (x : ℝ), σ x * g x| ≤ …
        refine (abs_sub_le _ _ _).trans ((add_le_add (drift (a := a) hW h1 hσ m) h2).trans (le_of_eq ?_))
        --> ⊢ ↑m * ((∫ (x : ℝ), |sres a W σ x|) * ((1 - α) ^ k * ε)) + ↑m * δ / α * (ε - (1 - α) ^ k * ε) = …
        rw [← hδ]; field_simp; /-> ⊢ ↑m * δ * ε * (α * (1 - α) ^ k + (1 - (1 - α) ^ k)) = ↑m * δ * ε * (1 - (1 - α) ^ (k + 1)) -/ ring
  have ht : Tendsto (fun k : ℕ => m * δ / α * (ε - (1 - α) ^ k * ε) +
      (|∫ x, σ x| + ∫ x, |σ x|) * ((1 - α) ^ k * ε)) atTop (𝓝 (m * δ / α * ε)) := by
    have t := (tendsto_pow_atTop_nhds_zero_of_lt_one (r := 1 - α) (by linarith) (by linarith)).mul_const ε
    --> t : Tendsto (fun x => (1 - α) ^ x * ε) atTop (𝓝 (0 * ε))
    simpa using ((t.const_sub ε).const_mul (m * δ / α)).add (t.const_mul (|∫ x, σ x| + ∫ x, |σ x|))
  obtain ⟨k, hk⟩ := (ht.eventually (gt_mem_nhds hB)).exists
  --> k : ℕ
  --> hk : ↑m * δ / α * (ε - (1 - α) ^ k * ε) + (|∫ (x : ℝ), σ x| + ∫ (x : ℝ), |σ x|) * ((1 - α) ^ k * ε) < B
  obtain ⟨n, c, h1, h2⟩ := key k
  --> n : ℕ;  c : ℝ;  h1 : Near ((Pop a W)^[n] g) c ((1 - α) ^ k * ε)
  --> h2 : |(∫ (x : ℝ), σ x * (Pop a W)^[n] g x) - ∫ (x : ℝ), σ x * g x| ≤ ↑m * δ / α * (ε - (1 - α) ^ k * ε)
  filter_upwards [eventually_ge_atTop n] with j hj
  --> j : ℕ;  hj : n ≤ j
  have h3 := (h1.iter a hW (j - n)).2 0
  --> h3 : |(Pop a W)^[j - n] ((Pop a W)^[n] g) 0 - c| ≤ (1 - α) ^ k * ε
  rw [← Function.iterate_add_apply, Nat.sub_add_cancel hj] at h3
  --> h3 : |(Pop a W)^[j] g 0 - c| ≤ (1 - α) ^ k * ε
  have h4 := mul_le_mul_of_nonneg_left h3 (abs_nonneg (∫ x, σ x))
  --> h4 : |∫ (x : ℝ), σ x| * |(Pop a W)^[j] g 0 - c| ≤ |∫ (x : ℝ), σ x| * ((1 - α) ^ k * ε)
  rw [← abs_mul] at h4
  --> h4 : |(∫ (x : ℝ), σ x) * ((Pop a W)^[j] g 0 - c)| ≤ |∫ (x : ℝ), σ x| * ((1 - α) ^ k * ε)
  have h5 := h1.pair hσ
  --> h5 : |(∫ (x : ℝ), σ x * (Pop a W)^[n] g x) - (∫ (x : ℝ), σ x) * c| ≤ (∫ (x : ℝ), |σ x|) * ((1 - α) ^ k * ε)
  rw [abs_le] at h2 h4 h5 ⊢
  --> h2 : -(↑m * δ / α * (ε - (1 - α) ^ k * ε)) ≤ … ∧ (∫ (x : ℝ), σ x * (Pop a W)^[n] g x) - ∫ (x : ℝ), σ x * g x ≤ ↑m * δ / α * (ε - (1 - α) ^ k * ε)
  --> h4 : -(|∫ (x : ℝ), σ x| * ((1 - α) ^ k * ε)) ≤ … ∧ (∫ (x : ℝ), σ x) * ((Pop a W)^[j] g 0 - c) ≤ …
  --> h5 : -((∫ (x : ℝ), |σ x|) * ((1 - α) ^ k * ε)) ≤ … ∧ (∫ (x : ℝ), σ x * (Pop a W)^[n] g x) - (∫ (x : ℝ), σ x) * c ≤ …
  --> ⊢ -B ≤ … ∧ (∫ (x : ℝ), σ x) * (Pop a W)^[j] g 0 - ∫ (x : ℝ), σ x * g x ≤ B
  constructor <;> linarith [h2.1, h2.2, h4.1, h4.2, h5.1, h5.2]
end

/-! ### The mean growth -/

def a₁ : ℝ := -disorder / 2 - energy
def μ₀ : Measure ℝ := volume.restrict (Set.Icc (-1 / 2) (1 / 2))
instance : IsProbabilityMeasure μ₀ := ⟨by simp [μ₀]; /-> ⊢ 2⁻¹ - -1 / 2 = 1 -/ norm_num⟩
def lognorm (ψ : ℝ × ℝ) : ℝ := Real.log (ψ.1 ^ 2 + ψ.2 ^ 2) / 2
def grow (n : ℕ) (ψ : ℝ × ℝ) (v : Fin n → ℝ) : ℝ := lognorm ((List.ofFn v).foldl step ψ)
def mean (n : ℕ) (ψ : ℝ × ℝ) : ℝ := ∫ v, grow n ψ v ∂Measure.pi fun _ => μ₀

lemma pi_eq (n : ℕ) : (volume : Measure (Fin n → ℝ)).restrict (Set.Icc (fun _ => -1 / 2) (fun _ => 1 / 2))
    = Measure.pi fun _ => μ₀ := by
  rw [← Set.pi_univ_Icc, volume_pi, Measure.restrict_pi_pi]; /-> ⊢ (Measure.pi fun i => volume.restrict (Set.Icc (-1 / 2) (1 / 2))) = Measure.pi fun x => μ₀ -/ rfl

lemma fold_cont (n : ℕ) : Continuous fun z : (ℝ × ℝ) × (Fin n → ℝ) => (List.ofFn z.2).foldl step z.1 := by
  induction n with
  | zero => simp only [List.ofFn_zero, List.foldl_nil]; /-> ⊢ Continuous fun z => z.1 -/ exact continuous_fst
  | succ n ih =>
    --> ih : Continuous fun z => List.foldl step z.1 (List.ofFn z.2)
    simp only [List.ofFn_succ, List.foldl_cons]
    --> ⊢ Continuous fun z => List.foldl step (step z.1 (z.2 0)) (List.ofFn fun i => z.2 i.succ)
    exact ih.comp (f := fun z : (ℝ × ℝ) × (Fin (n + 1) → ℝ) => (step z.1 (z.2 0), fun i => z.2 i.succ))
      (by unfold step; /-> ⊢ Continuous fun z => (((disorder * z.2 0 - energy) * z.1.1 - z.1.2, z.1.1), fun i => z.2 i.succ) -/ fun_prop)

lemma fold_ne (l : List ℝ) (ψ : ℝ × ℝ) (h : ψ.1 ≠ 0 ∨ ψ.2 ≠ 0) :
    (l.foldl step ψ).1 ^ 2 + (l.foldl step ψ).2 ^ 2 ≠ 0 := by
  induction l generalizing ψ with
  --> ⊢ (List.foldl step ψ []).1 ^ 2 + (List.foldl step ψ []).2 ^ 2 ≠ 0
  | nil => simp only [List.foldl_nil]; /-> ⊢ ψ.1 ^ 2 + ψ.2 ^ 2 ≠ 0 -/ rcases h with h | h <;> positivity
  | cons v l ih =>
    --> v : ℝ
    --> ih : ∀ (ψ : ℝ × ℝ), ψ.1 ≠ 0 ∨ ψ.2 ≠ 0 → (List.foldl step ψ l).1 ^ 2 + (List.foldl step ψ l).2 ^ 2 ≠ 0
    --> ⊢ (List.foldl step ψ (v :: l)).1 ^ 2 + (List.foldl step ψ (v :: l)).2 ^ 2 ≠ 0
    apply ih
    --> ⊢ (step ψ v).1 ≠ 0 ∨ (step ψ v).2 ≠ 0
    by_cases h1 : ψ.1 = 0 <;> simp_all [step]

lemma grow_int (n : ℕ) (ψ : ℝ × ℝ) (h : ψ.1 ≠ 0) : Integrable (grow n ψ) (Measure.pi fun _ => μ₀) := by
  rw [← pi_eq]
  --> ⊢ Integrable (grow n ψ) (volume.restrict (Set.Icc (fun x => -1 / 2) fun x => 1 / 2))
  have hc : Continuous fun v : Fin n → ℝ => (List.ofFn v).foldl step ψ :=
    (fold_cont n).comp (f := fun v => (ψ, v)) (by fun_prop)
  exact ((((hc.fst.pow 2).add (hc.snd.pow 2)).log fun v => fold_ne _ _ (Or.inl h)).div_const 2).integrableOn_Icc

lemma mean_succ (n : ℕ) (ψ : ℝ × ℝ) (h : ψ.1 ≠ 0) :
    Integrable (fun v => mean n (step ψ v)) μ₀ ∧ mean (n + 1) ψ = ∫ v, mean n (step ψ v) ∂μ₀ := by
  have mp := measurePreserving_piFinSuccAbove (fun _ : Fin (n + 1) => μ₀) 0
  --> mp : MeasurePreserving (⇑(MeasurableEquiv.piFinSuccAbove (fun x => ℝ) 0)) (Measure.pi fun x => μ₀) (μ₀.prod (Measure.pi fun j => μ₀))
  have e : grow (n + 1) ψ = (fun z : ℝ × (Fin n → ℝ) => grow n (step ψ z.1) z.2) ∘
      MeasurableEquiv.piFinSuccAbove (fun _ => ℝ) 0 := by
    ext v; simp [grow, List.ofFn_succ]; /-> v : Fin (n + 1) → ℝ  ⊢ lognorm (List.foldl step (step ψ (v 0)) (List.ofFn fun i => v i.succ)) = lognorm (List.foldl step (step ψ (v 0)) (List.ofFn (Fin.tail v))) -/ rfl
  --> e : grow (n + 1) ψ = (fun z => grow n (step ψ z.1) z.2) ∘ ⇑(MeasurableEquiv.piFinSuccAbove (fun x => ℝ) 0)
  have hi := grow_int (n + 1) ψ h
  --> hi : Integrable (grow (n + 1) ψ) (Measure.pi fun x => μ₀)
  rw [e, mp.integrable_comp_emb (MeasurableEquiv.measurableEmbedding _)] at hi
  --> hi : Integrable (fun z => grow n (step ψ z.1) z.2) (μ₀.prod (Measure.pi fun j => μ₀))
  refine ⟨hi.integral_prod_left, ?_⟩
  --> ⊢ mean (n + 1) ψ = ∫ (v : ℝ), mean n (step ψ v) ∂μ₀
  rw [mean, e]
  --> ⊢ (∫ (v : Fin (n + 1) → ℝ), ((fun z => grow n (step ψ z.1) z.2) ∘ ⇑(MeasurableEquiv.piFinSuccAbove (fun x => ℝ) 0)) v ∂Measure.pi fun x => μ₀) = ∫ (v : ℝ), mean n (step ψ v) ∂μ₀
  exact (mp.integral_comp' _).trans (integral_prod _ hi)

lemma avg_eq (hW : 0 < disorder) {f : ℝ → ℝ} (hf : LI f) (u : ℝ) :
    Integrable (fun v => f (disorder * v + (-energy - u))) μ₀ ∧
    ∫ v, f (disorder * v + (-energy - u)) ∂μ₀ = Avg a₁ disorder f u := by
  constructor
  --> ⊢ Integrable (fun v => f (disorder * v + (-energy - u))) μ₀
  · have := ((hf (disorder * (-1 / 2) + (-energy - u)) (disorder * (1 / 2) + (-energy - u))).comp_add_right
      (-energy - u)).comp_mul_left (c := disorder)
    --> this : IntervalIntegrable (fun x => f (disorder * x + (-energy - u))) volume ((disorder * (-1 / 2) + (-energy - u) - (-energy - u)) / disorder) ((disorder * (1 / 2) + (-energy - u) - (-energy - u)) / disorder)
    simp only [add_sub_cancel_right, mul_div_cancel_left₀ _ hW.ne'] at this
    --> this : IntervalIntegrable (fun x => f (disorder * x + (-energy - u))) volume (-1 / 2) (1 / 2)
    exact (intervalIntegrable_iff_integrableOn_Icc_of_le (by norm_num)).1 this
  --> ⊢ ∫ (v : ℝ), f (disorder * v + (-energy - u)) ∂μ₀ = Avg a₁ disorder f u
  · rw [μ₀, integral_Icc_eq_integral_Ioc, ← intervalIntegral.integral_of_le (by norm_num),
      intervalIntegral.integral_comp_mul_add _ hW.ne', Avg, smul_eq_mul, inv_mul_eq_div, a₁]
    --> ⊢ (∫ (x : ℝ) in disorder * (-1 / 2) + (-energy - u)..disorder * (1 / 2) + (-energy - u), f x) / disorder = (∫ (x : ℝ) in -disorder / 2 - energy - u..-disorder / 2 - energy + disorder - u, f x) / disorder
    congr 2 <;> ring

lemma mean_step (hW : 0 < disorder) {f : ℝ → ℝ} (hf : LI f) (n : ℕ) (C : ℝ)
    (h : ∀ᵐ x, ∀ p ≠ 0, |mean n (p * x, p) - (f x + Real.log p)| ≤ C) (u p : ℝ) (hp : p ≠ 0) :
    |mean (n + 1) (p, p * u) - (Avg a₁ disorder f u + Real.log p)| ≤ C := by
  obtain ⟨i1, e1⟩ := mean_succ n (p, p * u) hp
  --> i1 : Integrable (fun v => mean n (step (p, p * u) v)) μ₀
  --> e1 : mean (n + 1) (p, p * u) = ∫ (v : ℝ), mean n (step (p, p * u) v) ∂μ₀
  obtain ⟨i2, e2⟩ := avg_eq hW (hf.add (li_const (Real.log p))) u
  --> i2 : Integrable (fun v => f (disorder * v + (-energy - u)) + Real.log p) μ₀
  --> e2 : ∫ (v : ℝ), f (disorder * v + (-energy - u)) + Real.log p ∂μ₀ = Avg a₁ disorder (fun x => f x + Real.log p) u
  rw [avg_add hf (li_const _), avg_const hW] at e2
  --> e2 : ∫ (v : ℝ), f (disorder * v + (-energy - u)) + Real.log p ∂μ₀ = Avg a₁ disorder f u + Real.log p
  rw [e1, ← e2, ← integral_sub i1 i2]
  --> ⊢ |∫ (a : ℝ), mean n (step (p, p * u) a) - (f (disorder * a + (-energy - u)) + Real.log p) ∂μ₀| ≤ C
  have q : Measure.QuasiMeasurePreserving (fun v : ℝ => disorder * v + (-energy - u)) volume volume :=
    (measurePreserving_add_right volume (-energy - u)).quasiMeasurePreserving.comp
      (Measure.quasiMeasurePreserving_smul volume hW.ne')
  refine (norm_integral_le_of_norm_le_const (G := ℝ) (C := C) ?_).trans (by simp)
  --> ⊢ ∀ᵐ (x : ℝ) ∂μ₀, ‖mean n (step (p, p * u) x) - (f (disorder * x + (-energy - u)) + Real.log p)‖ ≤ C
  filter_upwards [(ae_restrict_of_ae (q.ae h) : ∀ᵐ v ∂μ₀, _)] with v hv
  --> v : ℝ
  --> hv : ∀ (p : ℝ), p ≠ 0 → |mean n (p * (disorder * v + (-energy - u)), p) - (f (disorder * v + (-energy - u)) + Real.log p)| ≤ C
  --> ⊢ ‖mean n (step (p, p * u) v) - (f (disorder * v + (-energy - u)) + Real.log p)‖ ≤ C
  have : step (p, p * u) v = (p * (disorder * v + (-energy - u)), p) := by
    simp only [step]; congr 1; /-> ⊢ (disorder * v - energy) * p - p * u = p * (disorder * v + (-energy - u)) -/ ring
  rw [this]; /-> ⊢ ‖mean n (p * (disorder * v + (-energy - u)), p) - (f (disorder * v + (-energy - u)) + Real.log p)‖ ≤ C -/ exact hv p hp

lemma li_of_log {f : ℝ → ℝ} {C : ℝ} (hf : Near (fun x => f x - Real.log (x ^ 2 + 1) / 2) 0 C) : LI f := by
  have hc : Continuous fun x : ℝ => Real.log (x ^ 2 + 1) / 2 :=
    (Continuous.log (by fun_prop) fun x => by positivity).div_const 2
  simpa using hf.li.add (fun p q => hc.intervalIntegrable p q)

lemma mean_formula (hW : 0 < disorder) {f r : ℝ → ℝ} {C γ ε : ℝ}
    (hf : Near (fun x => f x - Real.log (x ^ 2 + 1) / 2) 0 C) (hr : Near r 0 ε)
    (he : ∀ᵐ x : ℝ, r x⁻¹ = fres a₁ disorder γ f x⁻¹) (n : ℕ) : ∀ u p : ℝ, p ≠ 0 →
    |mean (n + 1) (p, p * u) - (Avg a₁ disorder f u +
      ∑ j ∈ Finset.range n, (γ + (Pop a₁ disorder)^[j + 1] r u) + Real.log p)| ≤ C := by
  have hl := li_of_log hf
  --> hl : LI f
  induction n with
  | zero =>
    --> ⊢ ∀ (u p : ℝ), p ≠ 0 → |mean (0 + 1) (p, p * u) - (Avg a₁ disorder f u + ∑ j ∈ Finset.range 0, (γ + (Pop a₁ disorder)^[j + 1] r u) + Real.log p)| ≤ C
    simp only [Finset.range_zero, Finset.sum_empty, add_zero]
    --> ⊢ ∀ (u p : ℝ), p ≠ 0 → |mean (0 + 1) (p, p * u) - (Avg a₁ disorder f u + Real.log p)| ≤ C
    refine mean_step hW hl 0 C (ae_of_all _ fun x p hp => ?_)
    --> x p : ℝ;  hp : p ≠ 0  ⊢ |mean 0 (p * x, p) - (f x + Real.log p)| ≤ C
    have : mean 0 (p * x, p) = Real.log (x ^ 2 + 1) / 2 + Real.log p := by
      simp [mean, grow, lognorm]
      --> ⊢ Real.log ((p * x) ^ 2 + p ^ 2) / 2 = Real.log (x ^ 2 + 1) / 2 + Real.log p
      rw [show (p * x) ^ 2 + p ^ 2 = (x ^ 2 + 1) * p ^ 2 by ring,
        Real.log_mul (by positivity) (by positivity), Real.log_pow]; push_cast; /-> ⊢ (Real.log (x ^ 2 + 1) + 2 * Real.log p) / 2 = Real.log (x ^ 2 + 1) / 2 + Real.log p -/ ring
    rw [this, abs_sub_comm]; /-> ⊢ |f x + Real.log p - (Real.log (x ^ 2 + 1) / 2 + Real.log p)| ≤ C -/ simpa using hf.2 x
  | succ n ih =>
    --> ih : ∀ (u p : ℝ), p ≠ 0 → |mean (n + 1) (p, p * u) - (Avg a₁ disorder f u + ∑ j ∈ Finset.range n, (γ + (Pop a₁ disorder)^[j + 1] r u) + Real.log p)| ≤ C
    --> ⊢ ∀ (u p : ℝ), p ≠ 0 → |mean (n + 1 + 1) (p, p * u) - (Avg a₁ disorder f u + ∑ j ∈ Finset.range (n + 1), (γ + (Pop a₁ disorder)^[j + 1] r u) + Real.log p)| ≤ C
    intro u p hp
    --> u p : ℝ;  hp : p ≠ 0
    have l0 : ∀ j, LI fun x => γ + (Pop a₁ disorder)^[j] r x⁻¹ :=
      fun j => (li_const γ).add (hr.iter a₁ hW j).inv.li
    have l1 : ∀ k, LI (fun x => f x + ∑ j ∈ Finset.range k, (γ + (Pop a₁ disorder)^[j] r x⁻¹)) ∧
        Avg a₁ disorder (fun x => f x + ∑ j ∈ Finset.range k, (γ + (Pop a₁ disorder)^[j] r x⁻¹)) u =
        Avg a₁ disorder f u + ∑ j ∈ Finset.range k, (γ + (Pop a₁ disorder)^[j + 1] r u) := by
      intro k
      --> k : ℕ
      induction k with
      --> ⊢ (LI fun x => f x + ∑ j ∈ Finset.range 0, (γ + (Pop a₁ disorder)^[j] r x⁻¹)) ∧ Avg a₁ disorder (fun x => f x + ∑ j ∈ Finset.range 0, (γ + (Pop a₁ disorder)^[j] r x⁻¹)) u = Avg a₁ disorder f u + ∑ j ∈ Finset.range 0, (γ + (Pop a₁ disorder)^[j + 1] r u)
      | zero => simpa using hl
      | succ k ihk =>
        --> ihk : (LI fun x => f x + ∑ j ∈ Finset.range k, (γ + (Pop a₁ disorder)^[j] r x⁻¹)) ∧ Avg a₁ disorder (fun x => f x + ∑ j ∈ Finset.range k, (γ + (Pop a₁ disorder)^[j] r x⁻¹)) u = Avg a₁ disorder f u + ∑ j ∈ Finset.range k, (γ + (Pop a₁ disorder)^[j + 1] r u)
        --> ⊢ (LI fun x => f x + ∑ j ∈ Finset.range (k + 1), (γ + (Pop a₁ disorder)^[j] r x⁻¹)) ∧ Avg a₁ disorder (fun x => f x + ∑ j ∈ Finset.range (k + 1), (γ + (Pop a₁ disorder)^[j] r x⁻¹)) u = Avg a₁ disorder f u + ∑ j ∈ Finset.range (k + 1), (γ + (Pop a₁ disorder)^[j + 1] r u)
        simp only [Finset.sum_range_succ, ← add_assoc _ (Finset.sum _ _)]
        --> ⊢ (LI fun x => f x + ∑ j ∈ Finset.range k, (γ + (Pop a₁ disorder)^[j] r x⁻¹) + (γ + (Pop a₁ disorder)^[k] r x⁻¹)) ∧ Avg a₁ disorder (fun x => f x + ∑ j ∈ Finset.range k, (γ + (Pop a₁ disorder)^[j] r x⁻¹) + (γ + (Pop a₁ disorder)^[k] r x⁻¹)) u = Avg a₁ disorder f u + ∑ j ∈ Finset.range k, (γ + (Pop a₁ disorder)^[j + 1] r u) + (γ + (Pop a₁ disorder)^[k + 1] r u)
        refine ⟨ihk.1.add (l0 k), ?_⟩
        --> ⊢ Avg a₁ disorder (fun x => f x + ∑ j ∈ Finset.range k, (γ + (Pop a₁ disorder)^[j] r x⁻¹) + (γ + (Pop a₁ disorder)^[k] r x⁻¹)) u = Avg a₁ disorder f u + ∑ j ∈ Finset.range k, (γ + (Pop a₁ disorder)^[j + 1] r u) + (γ + (Pop a₁ disorder)^[k + 1] r u)
        rw [avg_add ihk.1 (l0 k), ihk.2, avg_add (li_const γ) (hr.iter a₁ hW k).inv.li, avg_const hW,
          Function.iterate_succ_apply']
        --> ⊢ … + (γ + Avg a₁ disorder (fun x => (Pop a₁ disorder)^[k] r x⁻¹) u) = Avg a₁ disorder f u + ∑ j ∈ Finset.range k, (γ + (Pop a₁ disorder)^[j + 1] r u) + (γ + Pop a₁ disorder ((Pop a₁ disorder)^[k] r) u)
        rfl
    rw [← (l1 (n + 1)).2]
    --> ⊢ |mean (n + 1 + 1) (p, p * u) - (Avg a₁ disorder (fun x => f x + ∑ j ∈ Finset.range (n + 1), (γ + (Pop a₁ disorder)^[j] r x⁻¹)) u + Real.log p)| ≤ C
    refine mean_step hW (l1 _).1 (n + 1) C ?_ u p hp
    --> ⊢ ∀ᵐ (x : ℝ), ∀ (p : ℝ), p ≠ 0 → |mean (n + 1) (p * x, p) - (… + Real.log p)| ≤ C
    filter_upwards [he, (volume : Measure ℝ).ae_ne 0] with x hx hx0 q hq
    --> x : ℝ;  hx : r x⁻¹ = fres a₁ disorder γ f x⁻¹;  hx0 : x ≠ 0;  q : ℝ;  hq : q ≠ 0
    --> ⊢ |mean (n + 1) (q * x, q) - (… + Real.log q)| ≤ C
    have := ih x⁻¹ (q * x) (mul_ne_zero hq hx0)
    --> this : |mean (n + 1) (q * x, q * x * x⁻¹) - (Avg a₁ disorder f x⁻¹ + ∑ j ∈ Finset.range n, (γ + (Pop a₁ disorder)^[j + 1] r x⁻¹) + Real.log (q * x))| ≤ C
    rw [mul_inv_cancel_right₀ hx0, Real.log_mul hq hx0] at this
    --> this : |mean (n + 1) (q * x, q) - (… + (Real.log q + Real.log x))| ≤ C
    rw [Finset.sum_range_succ', Function.iterate_zero_apply, hx, fres, inv_inv, Real.log_inv]
    --> ⊢ |mean (n + 1) (q * x, q) - (f x + (∑ k ∈ Finset.range n, (γ + (Pop a₁ disorder)^[k + 1] r x⁻¹) + (γ + (Avg a₁ disorder f x⁻¹ - f x - -Real.log x - γ))) + Real.log q)| ≤ C
    convert this using 3; /-> ⊢ … + Real.log q = Avg a₁ disorder f x⁻¹ + ∑ j ∈ Finset.range n, (γ + (Pop a₁ disorder)^[j + 1] r x⁻¹) + (Real.log q + Real.log x) -/ ring

lemma cesaro {t : ℕ → ℝ} {l l' : ℝ} (C : ℝ) (h : ∀ᶠ j in atTop, l' ≤ t j) (hl : l < l') :
    ∀ᶠ n : ℕ in atTop, n * l + C < ∑ j ∈ Finset.range n, t (j + 1) := by
  obtain ⟨k, hk⟩ := eventually_atTop.1 h
  --> k : ℕ;  hk : ∀ (b : ℕ), k ≤ b → l' ≤ t b
  have h1 : ∀ n ≥ k, ∑ j ∈ Finset.range k, t (j + 1) + (n - k : ℝ) * l' ≤ ∑ j ∈ Finset.range n, t (j + 1) := by
    intro n hn
    --> n : ℕ;  hn : n ≥ k
    induction n, hn using Nat.le_induction with
    --> ⊢ ∑ j ∈ Finset.range k, t (j + 1) + (↑k - ↑k) * l' ≤ ∑ j ∈ Finset.range k, t (j + 1)
    | base => simp
    --> hn : k ≤ n;  ih : ∑ j ∈ Finset.range k, t (j + 1) + (↑n - ↑k) * l' ≤ ∑ j ∈ Finset.range n, t (j + 1)
    --> ⊢ ∑ j ∈ Finset.range k, t (j + 1) + (↑(n + 1) - ↑k) * l' ≤ ∑ j ∈ Finset.range (n + 1), t (j + 1)
    | succ n hn ih => rw [Finset.sum_range_succ]; push_cast; /-> ⊢ ∑ j ∈ Finset.range k, t (j + 1) + (↑n + 1 - ↑k) * l' ≤ ∑ j ∈ Finset.range n, t (j + 1) + t (n + 1) -/ linarith [hk (n + 1) (by omega)]
  have h2 := ((tendsto_natCast_atTop_atTop (R := ℝ)).atTop_mul_const (sub_pos.2 hl)).eventually_gt_atTop
    (C + k * l' - ∑ j ∈ Finset.range k, t (j + 1))
  --> h2 : ∀ᶠ (x : ℕ) in atTop, C + ↑k * l' - ∑ j ∈ Finset.range k, t (j + 1) < ↑x * (l' - l)
  filter_upwards [h2, eventually_ge_atTop k] with n h3 h4
  --> n : ℕ;  h3 : C + ↑k * l' - ∑ j ∈ Finset.range k, t (j + 1) < ↑n * (l' - l);  h4 : k ≤ n
  linarith [h1 n h4]

theorem core (hW : 0 < disorder) {f σ : ℝ → ℝ} {C γ ε δ α p η lo hi : ℝ} {m : ℕ} {S : Set ℝ}
    (hf : Near (fun x => f x - Real.log (x ^ 2 + 1) / 2) 0 C) (hσ : Integrable σ) (hε : 0 ≤ ε)
    (hS : S.Countable) (hr : ∀ u ∉ S, |fres a₁ disorder γ f u| ≤ ε)
    (hδ : ∫ x, |sres a₁ disorder σ x| ≤ δ) (hα : 0 < α) (hα1 : α ≤ 1) (hm : Mix a₁ disorder m α)
    (hZ : 0 < ∫ x, σ x) (hp : |(∫ x, σ x * fres a₁ disorder γ f x) - p| ≤ η)
    (hlo : (lo - γ) * (∫ x, σ x) < p - (η + m * δ / α * ε))
    (hhi : p + (η + m * δ / α * ε) < (hi - γ) * ∫ x, σ x) : Claim lo ∧ ¬Claim hi := by
  have hfm : Measurable f := by
    have := hf.1.add (show Measurable fun x : ℝ => Real.log (x ^ 2 + 1) / 2 by fun_prop)
    --> this : Measurable ((fun x => f x - Real.log (x ^ 2 + 1) / 2) + fun x => Real.log (x ^ 2 + 1) / 2)
    simpa [Pi.add_def] using this
  set r : ℝ → ℝ := fun u => max (-ε) (min ε (fres a₁ disorder γ f u)) with hrd
  have hn : Near r 0 ε := by
    have := (avg_cont (a := a₁) (W := disorder) (li_of_log hf)).measurable
    --> this : Measurable (Avg a₁ disorder f)
    refine ⟨by simp only [hrd, fres]; fun_prop, fun x => ?_⟩
    --> x : ℝ  ⊢ |r x - 0| ≤ ε
    rw [sub_zero, abs_le]; /-> ⊢ -ε ≤ r x ∧ r x ≤ ε -/ exact ⟨le_max_left _ _, max_le (by linarith) (min_le_left _ _)⟩
  have heq : ∀ u ∉ S, r u = fres a₁ disorder γ f u := fun u hu => by
    --> u : ℝ;  hu : u ∉ S  ⊢ r u = fres a₁ disorder γ f u
    have := abs_le.1 (hr u hu)
    --> this : -ε ≤ fres a₁ disorder γ f u ∧ fres a₁ disorder γ f u ≤ ε
    simp only [hrd]; /-> ⊢ max (-ε) (min ε (fres a₁ disorder γ f u)) = fres a₁ disorder γ f u -/ rw [min_eq_right this.2, max_eq_right this.1]
  have he : ∀ᵐ x : ℝ, r x⁻¹ = fres a₁ disorder γ f x⁻¹ := by
    filter_upwards [(hS.preimage inv_injective).ae_notMem volume] with x hx using heq _ hx
  have hi' : ∫ x, σ x * fres a₁ disorder γ f x = ∫ x, σ x * r x :=
    integral_congr_ae (by filter_upwards [hS.ae_notMem volume] with x hx; /-> x : ℝ;  hx : x ∉ S  ⊢ σ x * fres a₁ disorder γ f x = σ x * r x -/ rw [heq x hx])
  rw [hi', abs_le] at hp
  --> hp : -η ≤ (∫ (x : ℝ), σ x * r x) - p ∧ (∫ (x : ℝ), σ x * r x) - p ≤ η
  set Z := ∫ x, σ x with hZd
  obtain ⟨B, hB1, hB2⟩ := exists_between (lt_min (by linarith) (by linarith) :
    m * δ / α * ε < min (p - η - (lo - γ) * Z) ((hi - γ) * Z - p - η))
  --> B : ℝ;  hB1 : ↑m * δ / α * ε < B;  hB2 : B < min (p - η - (lo - γ) * Z) ((hi - γ) * Z - p - η)
  rw [lt_min_iff] at hB2
  --> hB2 : B < p - η - (lo - γ) * Z ∧ B < (hi - γ) * Z - p - η
  have erg := ergodic hW hα hα1 hm hn hσ (lt_of_le_of_lt (by gcongr) hB1)
  --> erg : ∀ᶠ (j : ℕ) in atTop, |(∫ (x : ℝ), σ x) * (Pop a₁ disorder)^[j] r 0 - ∫ (x : ℝ), σ x * r x| ≤ B
  rw [← hZd] at erg
  --> erg : ∀ᶠ (j : ℕ) in atTop, |Z * (Pop a₁ disorder)^[j] r 0 - ∫ (x : ℝ), σ x * r x| ≤ B
  have hm := fun n => mean_formula hW hf hn he n 0 1 one_ne_zero
  --> hm : ∀ (n : ℕ), |mean (n + 1) (1, 1 * 0) - (Avg a₁ disorder f 0 + ∑ j ∈ Finset.range n, (γ + (Pop a₁ disorder)^[j + 1] r 0) + Real.log 1)| ≤ C
  simp only [mul_zero, Real.log_one, add_zero, abs_le] at hm
  --> hm : ∀ (n : ℕ), -C ≤ mean (n + 1) (1, 0) - (Avg a₁ disorder f 0 + …) ∧ mean (n + 1) (1, 0) - (Avg a₁ disorder f 0 + ∑ j ∈ Finset.range n, (γ + (Pop a₁ disorder)^[j + 1] r 0)) ≤ C
  have hc : ∀ b, Claim b ↔ ∀ᶠ n : ℕ in atTop, (n + 1) * b ≤ mean (n + 1) (1, 0) := fun b => by
    --> b : ℝ  ⊢ Claim b ↔ ∀ᶠ (n : ℕ) in atTop, (↑n + 1) * b ≤ mean (n + 1) (1, 0)
    simp only [Claim, pi_eq]
    --> ⊢ (∀ᶠ (n : ℕ) in atTop, ↑n * b ≤ ∫ (v : Fin n → ℝ), growth v ∂Measure.pi fun x => μ₀) ↔ …
    conv_lhs => rw [← map_add_atTop_eq_nat 1, eventually_map]
    --> ⊢ (∀ᶠ (a : ℕ) in atTop, ↑(a + 1) * b ≤ ∫ (v : Fin (a + 1) → ℝ), growth v ∂Measure.pi fun x => μ₀) ↔ …
    push_cast; /-> ⊢ (∀ᶠ (a : ℕ) in atTop, (↑a + 1) * b ≤ …) ↔ … -/ rfl
  rw [hc, hc]
  --> ⊢ (∀ᶠ (n : ℕ) in atTop, (↑n + 1) * lo ≤ mean (n + 1) (1, 0)) ∧ ¬∀ᶠ (n : ℕ) in atTop, (↑n + 1) * hi ≤ mean (n + 1) (1, 0)
  constructor
  --> ⊢ ∀ᶠ (n : ℕ) in atTop, (↑n + 1) * lo ≤ mean (n + 1) (1, 0)
  · have := cesaro (t := fun j => γ + (Pop a₁ disorder)^[j] r 0) (l := lo) (l' := γ + (p - η - B) / Z)
      (lo + C - Avg a₁ disorder f 0) (erg.mono fun j hj => by
        --> j : ℕ;  hj : |Z * (Pop a₁ disorder)^[j] r 0 - ∫ (x : ℝ), σ x * r x| ≤ B
        --> ⊢ γ + (p - η - B) / Z ≤ γ + (Pop a₁ disorder)^[j] r 0
        rw [add_le_add_iff_left, div_le_iff₀ hZ]; /-> ⊢ p - η - B ≤ (Pop a₁ disorder)^[j] r 0 * Z -/ linarith [(abs_le.1 hj).1, hp.1])
      (by rw [← sub_lt_iff_lt_add', lt_div_iff₀ hZ]; /-> ⊢ (lo - γ) * Z < p - η - B -/ linarith [hB2.1])
    --> this : ∀ᶠ (n : ℕ) in atTop, ↑n * lo + (lo + C - Avg a₁ disorder f 0) < ∑ j ∈ Finset.range n, (γ + (Pop a₁ disorder)^[j + 1] r 0)
    filter_upwards [this] with n h; /-> n : ℕ;  h : ↑n * lo + (lo + C - Avg a₁ disorder f 0) < ∑ j ∈ Finset.range n, (γ + (Pop a₁ disorder)^[j + 1] r 0) -/ linarith [(hm n).1]
  --> ⊢ ¬∀ᶠ (n : ℕ) in atTop, (↑n + 1) * hi ≤ mean (n + 1) (1, 0)
  · have := cesaro (t := fun j => -(γ + (Pop a₁ disorder)^[j] r 0)) (l := -hi) (l' := -(γ + (p + η + B) / Z))
      (-hi + C + Avg a₁ disorder f 0) (erg.mono fun j hj => by
        --> j : ℕ;  hj : |Z * (Pop a₁ disorder)^[j] r 0 - ∫ (x : ℝ), σ x * r x| ≤ B
        --> ⊢ -(γ + (p + η + B) / Z) ≤ -(γ + (Pop a₁ disorder)^[j] r 0)
        rw [neg_le_neg_iff, add_le_add_iff_left, le_div_iff₀ hZ]; /-> ⊢ (Pop a₁ disorder)^[j] r 0 * Z ≤ p + η + B -/ linarith [(abs_le.1 hj).2, hp.2])
      (by rw [neg_lt_neg_iff, ← lt_sub_iff_add_lt', div_lt_iff₀ hZ]; /-> ⊢ p + η + B < (hi - γ) * Z -/ linarith [hB2.2])
    --> this : ∀ᶠ (n : ℕ) in atTop, ↑n * -hi + (-hi + C + Avg a₁ disorder f 0) < ∑ j ∈ Finset.range n, -(γ + (Pop a₁ disorder)^[j + 1] r 0)
    intro h
    --> h : ∀ᶠ (n : ℕ) in atTop, (↑n + 1) * hi ≤ mean (n + 1) (1, 0)  ⊢ False
    obtain ⟨n, h1, h2⟩ := (this.and h).exists
    --> n : ℕ
    --> h1 : ↑n * -hi + (-hi + C + Avg a₁ disorder f 0) < ∑ j ∈ Finset.range n, -(γ + (Pop a₁ disorder)^[j + 1] r 0)
    --> h2 : (↑n + 1) * hi ≤ mean (n + 1) (1, 0)
    rw [Finset.sum_neg_distrib] at h1
    --> h1 : ↑n * -hi + (-hi + C + Avg a₁ disorder f 0) < -∑ x ∈ Finset.range n, (γ + (Pop a₁ disorder)^[x + 1] r 0)
    linarith [(hm n).2]

end Anderson
end
noncomputable section
namespace Anderson
open Finset
open Numerics (ifac multi tocheb cut)

/-! ## Part 2. Taylor models -/

def ev (d : ℕ) (D : ℕ → ℝ) (x : ℝ) : ℝ := ∑ k ∈ range d, D k * (x ^ k * ifac k)
def jet (d : ℕ) (D : ℕ → ℝ) (x : ℝ) (j : ℕ) : ℝ := ∑ l ∈ range (d - j), D (j + l) * (x ^ l * ifac l)
def pr (d : ℕ) (D : ℕ → ℝ) (x : ℝ) : ℝ := ∑ k ∈ range d, D k * (x ^ (k + 1) * ifac (k + 1))
def pjet (d : ℕ) (D : ℕ → ℝ) (x : ℝ) (j : ℕ) : ℝ := if j = 0 then pr d D x else jet d D x (j - 1)

lemma cut_eq (x y : ℝ) : cut x y = x := by simp [cut]
lemma ifac_pos (k : ℕ) : 0 < ifac k := by unfold ifac; positivity
lemma pow_six (x : ℝ) (k : ℕ) : x ^ (k % 6) * (x ^ 6) ^ (k / 6) = x ^ k := by
  rw [← pow_mul, ← pow_add, Nat.mod_add_div]

lemma sum_cut {d n : ℕ} (h : d ≤ n) (f : ℕ → ℝ) (hf : ∀ j, d ≤ j → f j = 0) :
    ∑ j ∈ range n, f j = ∑ j ∈ range d, f j :=
  (sum_subset (range_mono h) fun j _ hj => hf j (by simpa using hj)).symm

lemma ev_shift {d n : ℕ} (h : d ≤ n) (D : ℕ → ℝ) (x τ : ℝ) :
    ev d D (x + τ) = ∑ j ∈ range n, jet d D x j * (τ ^ j * ifac j) := by
  rw [sum_cut h _ fun j hj => by simp [jet, Nat.sub_eq_zero_of_le hj]]
  --> ⊢ ev d D (x + τ) = ∑ j ∈ range d, jet d D x j * (τ ^ j * ifac j)
  simp only [jet, sum_mul]
  --> ⊢ ev d D (x + τ) = ∑ j ∈ range d, ∑ i ∈ range (d - j), D (j + i) * (x ^ i * ifac i) * (τ ^ j * ifac j)
  rw [← sum_range_diag_flip d fun j l => D (j + l) * (x ^ l * ifac l) * (τ ^ j * ifac j)]
  --> ⊢ ev d D (x + τ) = ∑ m ∈ range d, ∑ k ∈ range (m + 1), D (k + (m - k)) * (x ^ (m - k) * ifac (m - k)) * (τ ^ k * ifac k)
  refine sum_congr rfl fun m _ => ?_
  --> m : ℕ;  x✝ : m ∈ range d  ⊢ D m * ((x + τ) ^ m * ifac m) = …
  rw [add_comm x, add_pow, sum_mul, mul_sum]
  --> ⊢ ∑ i ∈ range (m + 1), D m * (τ ^ i * x ^ (m - i) * ↑(m.choose i) * ifac m) = …
  refine sum_congr rfl fun k hk => ?_
  --> k : ℕ;  hk : k ∈ range (m + 1)  ⊢ D m * (τ ^ k * x ^ (m - k) * ↑(m.choose k) * ifac m) = …
  have hk : k ≤ m := by have := mem_range.1 hk; /-> this : k < m + 1 -/ omega
  rw [Nat.add_sub_cancel' hk, Nat.cast_choose ℝ hk]
  --> ⊢ D m * (τ ^ k * x ^ (m - k) * (↑m.factorial / (↑k.factorial * ↑(m - k).factorial)) * ifac m) = D m * (x ^ (m - k) * ifac (m - k)) * (τ ^ k * ifac k)
  simp only [ifac]; /-> ⊢ D m * (… * (1 / ↑m.factorial)) = D m * (x ^ (m - k) * (1 / ↑(m - k).factorial)) * (τ ^ k * (1 / ↑k.factorial)) -/ field_simp

lemma pr_shift {d n : ℕ} (h : d + 1 ≤ n) (D : ℕ → ℝ) (x τ : ℝ) :
    pr d D (x + τ) = ∑ j ∈ range n, pjet d D x j * (τ ^ j * ifac j) := by
  convert ev_shift h (fun k => if k = 0 then 0 else D (k - 1)) x τ using 1
  --> ⊢ pr d D (x + τ) = ev (d + 1) (fun k => if k = 0 then 0 else D (k - 1)) (x + τ)
  · simp [ev, pr, sum_range_succ']
  --> ⊢ … = ∑ j ∈ range n, jet (d + 1) (fun k => if k = 0 then 0 else D (k - 1)) x j * (τ ^ j * ifac j)
  · refine sum_congr rfl fun j _ => ?_
    --> j : ℕ;  x✝ : j ∈ range n
    --> ⊢ pjet d D x j * (τ ^ j * ifac j) = jet (d + 1) (fun k => if k = 0 then 0 else D (k - 1)) x j * (τ ^ j * ifac j)
    congr 1
    --> ⊢ pjet d D x j = jet (d + 1) (fun k => if k = 0 then 0 else D (k - 1)) x j
    rcases j with _ | j
    --> x✝ : 0 ∈ range n  ⊢ pjet d D x 0 = jet (d + 1) (fun k => if k = 0 then 0 else D (k - 1)) x 0
    · simp [pjet, jet, pr, sum_range_succ']
    --> x✝ : j + 1 ∈ range n
    --> ⊢ pjet d D x (j + 1) = jet (d + 1) (fun k => if k = 0 then 0 else D (k - 1)) x (j + 1)
    · simp [pjet, jet]

lemma pr_deriv (d : ℕ) (D : ℕ → ℝ) (x : ℝ) : HasDerivAt (pr d D) (ev d D x) x := by
  refine HasDerivAt.fun_sum fun k _ => ?_
  --> k : ℕ;  x✝ : k ∈ range d
  --> ⊢ HasDerivAt (fun y => D k * (y ^ (k + 1) * ifac (k + 1))) (D k * (x ^ k * ifac k)) x
  refine (((hasDerivAt_pow (k + 1) x).mul_const (ifac (k + 1))).const_mul (D k)).congr_deriv ?_
  --> ⊢ D k * (↑(k + 1) * x ^ (k + 1 - 1) * ifac (k + 1)) = D k * (x ^ k * ifac k)
  simp only [ifac, Nat.factorial_succ, Nat.add_sub_cancel]; push_cast; /-> ⊢ D k * ((↑k + 1) * x ^ k * (1 / ((↑k + 1) * ↑k.factorial))) = D k * (x ^ k * (1 / ↑k.factorial)) -/ field_simp

lemma pr_merge (d e : ℕ) (D E : ℕ → ℝ) (x : ℝ) :
    pr (max d e) (fun k => (if k < d then D k else 0) - (if k < e then E k else 0)) x = pr d D x - pr e E x := by
  simp only [pr, sub_mul, sum_sub_distrib]
  --> ⊢ ∑ x_1 ∈ range (max d e), (if x_1 < d then D x_1 else 0) * (x ^ (x_1 + 1) * ifac (x_1 + 1)) - ∑ x_1 ∈ range (max d e), (if x_1 < e then E x_1 else 0) * (x ^ (x_1 + 1) * ifac (x_1 + 1)) = ∑ k ∈ range d, D k * (x ^ (k + 1) * ifac (k + 1)) - ∑ k ∈ range e, E k * (x ^ (k + 1) * ifac (k + 1))
  congr 1
  --> ⊢ ∑ x_1 ∈ range (max d e), (if x_1 < d then D x_1 else 0) * (x ^ (x_1 + 1) * ifac (x_1 + 1)) = ∑ k ∈ range d, D k * (x ^ (k + 1) * ifac (k + 1))
  · rw [sum_cut (le_max_left d e) _ fun j hj => by simp [not_lt.2 hj]]
    --> ⊢ ∑ j ∈ range d, (if j < d then D j else 0) * (x ^ (j + 1) * ifac (j + 1)) = …
    exact sum_congr rfl fun k hk => by rw [if_pos (mem_range.1 hk)]
  --> ⊢ ∑ x_1 ∈ range (max d e), (if x_1 < e then E x_1 else 0) * (x ^ (x_1 + 1) * ifac (x_1 + 1)) = ∑ k ∈ range e, E k * (x ^ (k + 1) * ifac (k + 1))
  · rw [sum_cut (le_max_right d e) _ fun j hj => by simp [not_lt.2 hj]]
    --> ⊢ ∑ j ∈ range e, (if j < e then E j else 0) * (x ^ (j + 1) * ifac (j + 1)) = …
    exact sum_congr rfl fun k hk => by rw [if_pos (mem_range.1 hk)]

lemma multi_zero (n : ℕ) : multi n 0 = 1 := by rw [multi]; /-> ⊢ (if 0 = 0 then 1 else if n = 0 then 0 else multi (n - 1) 0 + multi n (0 - 1)) = 1 -/ simp
lemma zero_multi (i : ℕ) : multi 0 (i + 1) = 0 := by rw [multi]; /-> ⊢ (if i + 1 = 0 then 1 else if 0 = 0 then 0 else multi (0 - 1) (i + 1) + multi 0 (i + 1 - 1)) = 0 -/ simp
lemma multi_succ (n i : ℕ) : multi (n + 1) (i + 1) = multi n (i + 1) + multi (n + 1) i := by
  rw [multi]; /-> ⊢ (if i + 1 = 0 then 1 else if n + 1 = 0 then 0 else multi (n + 1 - 1) (i + 1) + multi (n + 1) (i + 1 - 1)) = multi n (i + 1) + multi (n + 1) i -/ simp
lemma multi_nonneg (n i : ℕ) : 0 ≤ multi n i := by
  induction n generalizing i with
  --> ⊢ 0 ≤ multi 0 i
  | zero => cases i <;> simp [multi_zero, zero_multi]
  | succ n ih =>
    --> ih : ∀ (i : ℕ), 0 ≤ multi n i  ⊢ 0 ≤ multi (n + 1) i
    induction i with
    --> ⊢ 0 ≤ multi (n + 1) 0
    | zero => simp [multi_zero]
    --> h : 0 ≤ multi (n + 1) i  ⊢ 0 ≤ multi (n + 1) (i + 1)
    | succ i h => rw [multi_succ]; /-> ⊢ 0 ≤ multi n (i + 1) + multi (n + 1) i -/ exact add_nonneg (ih _) h

lemma geom_rem {z ζ : ℝ} (hz : |z| ≤ ζ) (h1 : ζ < 1) (n I : ℕ) :
    |1 / (1 - z) ^ n - ∑ i ∈ range I, multi n i * z ^ i| ≤ multi n I * ζ ^ I / (1 - ζ) ^ n := by
  have h0 : 0 ≤ ζ := (abs_nonneg _).trans hz
  have h2 : 0 < 1 - ζ := by linarith
  have h3 : 1 - ζ ≤ 1 - z := by linarith [le_abs_self z]
  have h4 : 0 < 1 - z := by linarith
  induction n with
  --> ⊢ |1 / (1 - z) ^ 0 - ∑ i ∈ range I, multi 0 i * z ^ i| ≤ multi 0 I * ζ ^ I / (1 - ζ) ^ 0
  | zero => cases I <;> simp [sum_range_succ', multi_zero, zero_multi]
  | succ n ih =>
    --> ih : |1 / (1 - z) ^ n - ∑ i ∈ range I, multi n i * z ^ i| ≤ multi n I * ζ ^ I / (1 - ζ) ^ n
    --> ⊢ |1 / (1 - z) ^ (n + 1) - ∑ i ∈ range I, multi (n + 1) i * z ^ i| ≤ multi (n + 1) I * ζ ^ I / (1 - ζ) ^ (n + 1)
    have e : ∀ I, (1 - z) * ∑ i ∈ range I, multi (n + 1) i * z ^ i =
        ∑ i ∈ range I, multi n i * z ^ i - (multi (n + 1) I - multi n I) * z ^ I := by
      intro I
      --> ih : |1 / (1 - z) ^ n - ∑ i ∈ range I✝, multi n i * z ^ i| ≤ multi n I✝ * ζ ^ I✝ / (1 - ζ) ^ n
      induction I with
      --> ih : |1 / (1 - z) ^ n - ∑ i ∈ range I, multi n i * z ^ i| ≤ multi n I * ζ ^ I / (1 - ζ) ^ n
      --> ⊢ (1 - z) * ∑ i ∈ range 0, multi (n + 1) i * z ^ i = ∑ i ∈ range 0, multi n i * z ^ i - (multi (n + 1) 0 - multi n 0) * z ^ 0
      | zero => simp [multi_zero]
      --> h : (1 - z) * ∑ i ∈ range I, multi (n + 1) i * z ^ i = ∑ i ∈ range I, multi n i * z ^ i - (multi (n + 1) I - multi n I) * z ^ I
      --> ⊢ (1 - z) * ∑ i ∈ range (I + 1), multi (n + 1) i * z ^ i = ∑ i ∈ range (I + 1), multi n i * z ^ i - (multi (n + 1) (I + 1) - multi n (I + 1)) * z ^ (I + 1)
      | succ I h => rw [sum_range_succ, sum_range_succ, mul_add, h, multi_succ]; /-> ⊢ ∑ i ∈ range I, multi n i * z ^ i - (multi (n + 1) I - multi n I) * z ^ I + (1 - z) * (multi (n + 1) I * z ^ I) = ∑ x ∈ range I, multi n x * z ^ x + multi n I * z ^ I - (multi n (I + 1) + multi (n + 1) I - multi n (I + 1)) * z ^ (I + 1) -/ ring
    have hm : 0 ≤ multi (n + 1) I - multi n I := by
      cases I <;> simp [multi_zero, multi_succ, multi_nonneg]
    have e2 : 1 / (1 - z) ^ (n + 1) - ∑ i ∈ range I, multi (n + 1) i * z ^ i =
        ((1 / (1 - z) ^ n - ∑ i ∈ range I, multi n i * z ^ i) + (multi (n + 1) I - multi n I) * z ^ I) / (1 - z) := by
      rw [eq_div_iff h4.ne', sub_mul, mul_comm (Finset.sum _ _), e]; field_simp; /-> ⊢ (1 - z - (1 - z) ^ (n + 1) * (∑ x ∈ range I, multi n x * z ^ x - …)) * (1 - z) ^ n = (1 - z) ^ (n + 1) * (1 - (∑ x ∈ range I, multi n x * z ^ x) * (1 - z) ^ n + (multi (n + 1) I - multi n I) * z ^ I * (1 - z) ^ n) -/ ring
    have h5 : |(multi (n + 1) I - multi n I) * z ^ I| ≤ (multi (n + 1) I - multi n I) * ζ ^ I / (1 - ζ) ^ n := by
      refine le_trans ?_ (le_div_self (by positivity) (by positivity) (pow_le_one₀ h2.le (by linarith)))
      --> ⊢ |(multi (n + 1) I - multi n I) * z ^ I| ≤ (multi (n + 1) I - multi n I) * ζ ^ I
      rw [abs_mul, abs_of_nonneg hm, abs_pow]; /-> ⊢ (multi (n + 1) I - multi n I) * |z| ^ I ≤ (multi (n + 1) I - multi n I) * ζ ^ I -/ gcongr
    rw [e2, abs_div, abs_of_pos h4, pow_succ, ← div_div]
    --> ⊢ |1 / (1 - z) ^ n - ∑ i ∈ range I, multi n i * z ^ i + (multi (n + 1) I - multi n I) * z ^ I| / (1 - z) ≤ multi (n + 1) I * ζ ^ I / (1 - ζ) ^ n / (1 - ζ)
    have := multi_nonneg (n + 1) I
    --> this : 0 ≤ multi (n + 1) I
    refine div_le_div₀ (by positivity) ?_ h2 h3
    --> ⊢ |1 / (1 - z) ^ n - ∑ i ∈ range I, multi n i * z ^ i + (multi (n + 1) I - multi n I) * z ^ I| ≤ multi (n + 1) I * ζ ^ I / (1 - ζ) ^ n
    exact (abs_add_le _ _).trans ((add_le_add ih h5).trans (le_of_eq (by ring)))

lemma conformal {z ζ : ℝ} (hz : |z| ≤ ζ) (h1 : ζ < 1) {d q w : ℕ} (hq : d ≤ q) (hw : w < 2) (e : ℕ → ℝ) :
    |∑ k ∈ range d, e k * z ^ k / (1 - z) ^ (k + 2 * w) -
      ∑ j ∈ range q, (∑ k ∈ range (min (j + 1) d), e k * multi (k + 2 * w) (j - k)) * z ^ j| ≤
    (∑ k ∈ range d, |e k| * multi (k + 2 * w) (q - k)) * ζ ^ q / (1 - ζ) ^ (d + 2) := by
  have h0 : 0 ≤ ζ := (abs_nonneg _).trans hz
  have h2 : 0 < 1 - ζ := by linarith
  simp only [sum_mul, sum_div]
  --> ⊢ |… - ∑ x ∈ range q, ∑ i ∈ range (min (x + 1) d), e i * multi (i + 2 * w) (x - i) * z ^ x| ≤ ∑ i ∈ range d, |e i| * multi (i + 2 * w) (q - i) * ζ ^ q / (1 - ζ) ^ (d + 2)
  rw [sum_comm' (t' := range d) (s' := fun k => Ico k q) (by simp only [mem_range, mem_Ico]; /-> ⊢ ∀ (x y : ℕ), x < q ∧ y < min (x + 1) d ↔ (y ≤ x ∧ x < q) ∧ y < d -/ omega),
    ← sum_sub_distrib]
  --> ⊢ |∑ x ∈ range d, (e x * z ^ x / (1 - z) ^ (x + 2 * w) - ∑ x_1 ∈ Ico x q, e x * multi (x + 2 * w) (x_1 - x) * z ^ x_1)| ≤ …
  refine (abs_sum_le_sum_abs _ _).trans (sum_le_sum fun k hk => ?_)
  --> k : ℕ;  hk : k ∈ range d
  --> ⊢ |e k * z ^ k / (1 - z) ^ (k + 2 * w) - ∑ x ∈ Ico k q, e k * multi (k + 2 * w) (x - k) * z ^ x| ≤ |e k| * multi (k + 2 * w) (q - k) * ζ ^ q / (1 - ζ) ^ (d + 2)
  have hk := mem_range.1 hk
  --> hk : k < d
  have : e k * z ^ k / (1 - z) ^ (k + 2 * w) - ∑ j ∈ Ico k q, e k * multi (k + 2 * w) (j - k) * z ^ j =
      e k * z ^ k * (1 / (1 - z) ^ (k + 2 * w) - ∑ i ∈ range (q - k), multi (k + 2 * w) i * z ^ i) := by
    rw [sum_Ico_eq_sum_range, mul_sub, mul_sum]
    --> ⊢ e k * z ^ k / (1 - z) ^ (k + 2 * w) - ∑ k_1 ∈ range (q - k), e k * multi (k + 2 * w) (k + k_1 - k) * z ^ (k + k_1) = e k * z ^ k * (1 / (1 - z) ^ (k + 2 * w)) - ∑ i ∈ range (q - k), e k * z ^ k * (multi (k + 2 * w) i * z ^ i)
    congr 1
    --> ⊢ e k * z ^ k / (1 - z) ^ (k + 2 * w) = e k * z ^ k * (1 / (1 - z) ^ (k + 2 * w))
    · ring
    --> ⊢ ∑ k_1 ∈ range (q - k), e k * multi (k + 2 * w) (k + k_1 - k) * z ^ (k + k_1) = ∑ i ∈ range (q - k), e k * z ^ k * (multi (k + 2 * w) i * z ^ i)
    · exact sum_congr rfl fun i _ => by rw [Nat.add_sub_cancel_left]; /-> i : ℕ;  x✝ : i ∈ range (q - k)  ⊢ e k * multi (k + 2 * w) i * z ^ (k + i) = e k * z ^ k * (multi (k + 2 * w) i * z ^ i) -/ ring
  rw [this, abs_mul, abs_mul, abs_pow]
  --> ⊢ |e k| * |z| ^ k * |1 / (1 - z) ^ (k + 2 * w) - ∑ i ∈ range (q - k), multi (k + 2 * w) i * z ^ i| ≤ …
  have hm := multi_nonneg (k + 2 * w) (q - k)
  --> hm : 0 ≤ multi (k + 2 * w) (q - k)
  calc _ ≤ |e k| * ζ ^ k * (multi (k + 2 * w) (q - k) * ζ ^ (q - k) / (1 - ζ) ^ (k + 2 * w)) := by
        gcongr; /-> ⊢ … ≤ … / (1 - ζ) ^ (k + 2 * w) -/ exact geom_rem hz h1 _ _
    _ = |e k| * multi (k + 2 * w) (q - k) * ζ ^ (k + (q - k)) / (1 - ζ) ^ (k + 2 * w) := by rw [pow_add ζ]; /-> ⊢ … = |e k| * multi (k + 2 * w) (q - k) * (ζ ^ k * ζ ^ (q - k)) / (1 - ζ) ^ (k + 2 * w) -/ ring
    _ ≤ _ := by
      rw [Nat.add_sub_cancel' (by omega)]
      --> ⊢ … / (1 - ζ) ^ (k + 2 * w) ≤ |e k| * multi (k + 2 * w) (q - k) * ζ ^ q / (1 - ζ) ^ (d + 2)
      exact div_le_div_of_nonneg_left (by positivity) (by positivity)
        (pow_le_pow_of_le_one h2.le (by linarith) (by omega))

lemma log_rem {z ζ : ℝ} (hz : |z| ≤ ζ) (h1 : ζ < 1) {q : ℕ} (hq : 1 ≤ q) (d : ℕ) (c : ℝ) :
    |Real.log (1 - z) + c - ∑ j ∈ range q, (if j = 0 then c else -Numerics.inverse j) * z ^ j| ≤
      ζ ^ q / (1 - ζ) ^ (d + 2) := by
  have h0 : 0 ≤ ζ := (abs_nonneg _).trans hz
  have h2 : 0 < 1 - ζ := by linarith
  obtain ⟨n, rfl⟩ := Nat.exists_eq_add_of_le' hq
  --> n : ℕ;  hq : 1 ≤ n + 1
  --> ⊢ |Real.log (1 - z) + c - ∑ j ∈ range (n + 1), …| ≤ ζ ^ (n + 1) / (1 - ζ) ^ (d + 2)
  have := Real.abs_log_sub_add_sum_range_le (hz.trans_lt h1) n
  --> this : |∑ i ∈ range n, z ^ (i + 1) / (↑i + 1) + Real.log (1 - z)| ≤ |z| ^ (n + 1) / (1 - |z|)
  refine le_trans (le_of_eq ?_) (this.trans (div_le_div₀ (by positivity) (by gcongr) (by positivity) ?_))
  --> ⊢ … = |∑ i ∈ range n, z ^ (i + 1) / (↑i + 1) + Real.log (1 - z)|
  · congr 1
    --> ⊢ Real.log (1 - z) + c - ∑ j ∈ range (n + 1), (if j = 0 then c else -Numerics.inverse j) * z ^ j = ∑ i ∈ range n, z ^ (i + 1) / (↑i + 1) + Real.log (1 - z)
    simp [sum_range_succ', Numerics.inverse, div_eq_inv_mul]; /-> ⊢ Real.log (1 - z) + ∑ x ∈ range n, (↑x + 1)⁻¹ * z ^ (x + 1) = ∑ x ∈ range n, (↑x + 1)⁻¹ * z ^ (x + 1) + Real.log (1 - z) -/ ring
  --> ⊢ (1 - ζ) ^ (d + 2) ≤ 1 - |z|
  · exact (pow_le_of_le_one h2.le (by linarith) (by omega)).trans (by linarith)

lemma sum_parity (n j : ℕ) (g : ℕ → ℝ) (h : ∀ k, k < j ∨ (k + j) % 2 = 1 → g k = 0) :
    ∑ k ∈ range n, g k = ∑ l ∈ range ((n - j + 1) / 2), g (j + 2 * l) := by
  rw [← sum_image (g := fun l => j + 2 * l) (fun a _ b _ hab => by simp only at hab; /-> a : ℕ;  x✝¹ : a ∈ ↑(range ((n - j + 1) / 2));  b : ℕ;  x✝ : b ∈ ↑(range ((n - j + 1) / 2));  hab : j + 2 * a = j + 2 * b  ⊢ a = b -/ omega)]
  --> ⊢ ∑ k ∈ range n, g k = ∑ x ∈ image (fun l => j + 2 * l) (range ((n - j + 1) / 2)), g x
  refine (sum_subset (fun k hk => ?_) fun k hk hn => h k ?_).symm
  --> k : ℕ;  hk : k ∈ image (fun l => j + 2 * l) (range ((n - j + 1) / 2))  ⊢ k ∈ range n
  · simp only [mem_image, mem_range] at *; /-> hk : ∃ a < (n - j + 1) / 2, j + 2 * a = k  ⊢ k < n -/ omega
  --> k : ℕ;  hk : k ∈ range n;  hn : k ∉ image (fun l => j + 2 * l) (range ((n - j + 1) / 2))
  --> ⊢ k < j ∨ (k + j) % 2 = 1
  · simp only [mem_image, mem_range, not_exists] at *
    --> hk : k < n;  hn : ∀ (x : ℕ), ¬(x < (n - j + 1) / 2 ∧ j + 2 * x = k)
    have := hn ((k - j) / 2); /-> this : ¬((k - j) / 2 < (n - j + 1) / 2 ∧ j + 2 * ((k - j) / 2) = k) -/ omega

lemma tocheb_zero (k j : ℕ) (h : k < j ∨ (k + j) % 2 = 1) : tocheb k j = 0 := by
  induction k generalizing j with
  --> h : 0 < j ∨ (0 + j) % 2 = 1  ⊢ tocheb 0 j = 0
  | zero => rw [tocheb, if_pos (by omega)]
  | succ k ih =>
    --> ih : ∀ (j : ℕ), k < j ∨ (k + j) % 2 = 1 → tocheb k j = 0;  h : k + 1 < j ∨ (k + 1 + j) % 2 = 1
    --> ⊢ tocheb (k + 1) j = 0
    rw [tocheb]
    --> ⊢ (if k + 1 < j then 0 else if k + 1 = 0 then 1 else (tocheb (k + 1 - 1) (j + 1) + ↑(if j = 0 then 0 else if j = 1 then 2 else 1) * tocheb (k + 1 - 1) (j - 1)) / 2) = 0
    by_cases h1 : k + 1 < j
    --> h1 : k + 1 < j
    · rw [if_pos h1]
    --> h1 : ¬k + 1 < j
    · rw [if_neg h1, if_neg (by omega), Nat.add_sub_cancel, ih (j + 1) (by omega)]
      --> ⊢ (0 + ↑(if j = 0 then 0 else if j = 1 then 2 else 1) * tocheb k (j - 1)) / 2 = 0
      by_cases h2 : j = 0
      --> h2 : j = 0
      · simp [h2]
      --> h2 : ¬j = 0
      · simp [ih (j - 1) (by omega)]

lemma tocheb_succ (k j : ℕ) : tocheb (k + 1) j =
    (tocheb k (j + 1) + (if j = 0 then 0 else if j = 1 then 2 else 1) * tocheb k (j - 1)) / 2 := by
  by_cases h1 : k + 1 < j
  --> h1 : k + 1 < j
  · simp [tocheb_zero _ _ (Or.inl h1), tocheb_zero k (j + 1) (by omega), tocheb_zero k (j - 1) (by omega)]
  --> h1 : ¬k + 1 < j
  · rw [tocheb, if_neg h1]; /-> ⊢ (if k + 1 = 0 then 1 else (tocheb (k + 1 - 1) (j + 1) + ↑… * tocheb (k + 1 - 1) (j - 1)) / 2) = (tocheb k (j + 1) + (if j = 0 then 0 else if j = 1 then 2 else 1) * tocheb k (j - 1)) / 2 -/ simp

lemma cos_pow (θ : ℝ) (k n : ℕ) (h : k < n) :
    Real.cos θ ^ k = ∑ j ∈ range n, tocheb k j * Real.cos (j * θ) := by
  induction k generalizing n with
  | zero =>
    --> h : 0 < n  ⊢ Real.cos θ ^ 0 = ∑ j ∈ range n, tocheb 0 j * Real.cos (↑j * θ)
    rw [sum_cut h _ fun j hj => by simp [tocheb_zero 0 j (Or.inl hj)]]
    --> ⊢ Real.cos θ ^ 0 = ∑ j ∈ range (Nat.succ 0), tocheb 0 j * Real.cos (↑j * θ)
    simp; rw [tocheb]; /-> ⊢ 1 = if 0 < 0 then 0 else if 0 = 0 then 1 else (tocheb (0 - 1) (0 + 1) + ↑(if 0 = 0 then 0 else if 0 = 1 then 2 else 1) * tocheb (0 - 1) (0 - 1)) / 2 -/ simp
  | succ k ih =>
    --> ih : ∀ (n : ℕ), k < n → Real.cos θ ^ k = ∑ j ∈ range n, tocheb k j * Real.cos (↑j * θ);  h : k + 1 < n
    --> ⊢ Real.cos θ ^ (k + 1) = ∑ j ∈ range n, tocheb (k + 1) j * Real.cos (↑j * θ)
    rw [sum_cut h _ fun j hj => by simp [tocheb_zero (k + 1) j (Or.inl hj)]]
    --> ⊢ Real.cos θ ^ (k + 1) = ∑ j ∈ range (k + 1).succ, tocheb (k + 1) j * Real.cos (↑j * θ)
    have key : ∀ n : ℕ, ∑ j ∈ range (n + 2), tocheb (k + 1) j * Real.cos (j * θ) =
        (∑ j ∈ range (n + 1), tocheb k j * Real.cos (j * θ)) * Real.cos θ +
        (tocheb k (n + 1) * Real.cos (n * θ) + tocheb k (n + 2) * Real.cos ((n + 1) * θ)) / 2 := by
      intro n
      --> h : k + 1 < n✝
      induction n with
      --> h : k + 1 < n
      --> ⊢ ∑ j ∈ range (0 + 2), … = (∑ j ∈ range (0 + 1), tocheb k j * Real.cos (↑j * θ)) * Real.cos θ + (tocheb k (0 + 1) * Real.cos (↑0 * θ) + tocheb k (0 + 2) * Real.cos ((↑0 + 1) * θ)) / 2
      | zero => simp [sum_range_succ, tocheb_succ]; /-> ⊢ tocheb k 1 / 2 + (tocheb k 2 + 2 * tocheb k 0) / 2 * Real.cos θ = tocheb k 0 * Real.cos θ + (tocheb k 1 + tocheb k 2 * Real.cos θ) / 2 -/ ring
      | succ n h =>
        --> h : ∑ j ∈ range (n + 2), tocheb (k + 1) j * Real.cos (↑j * θ) = (∑ j ∈ range (n + 1), tocheb k j * Real.cos (↑j * θ)) * Real.cos θ + (tocheb k (n + 1) * Real.cos (↑n * θ) + tocheb k (n + 2) * Real.cos ((↑n + 1) * θ)) / 2
        --> ⊢ ∑ j ∈ range (n + 1 + 2), … = (∑ j ∈ range (n + 1 + 1), tocheb k j * Real.cos (↑j * θ)) * Real.cos θ + (tocheb k (n + 1 + 1) * Real.cos (↑(n + 1) * θ) + tocheb k (n + 1 + 2) * Real.cos ((↑(n + 1) + 1) * θ)) / 2
        rw [sum_range_succ, h, sum_range_succ _ (n + 1), tocheb_succ, if_neg (by omega), if_neg (by omega)]
        --> ⊢ (∑ j ∈ range (n + 1), tocheb k j * Real.cos (↑j * θ)) * Real.cos θ + (tocheb k (n + 1) * Real.cos (↑n * θ) + tocheb k (n + 2) * Real.cos ((↑n + 1) * θ)) / 2 + (tocheb k (n + 2 + 1) + 1 * tocheb k (n + 2 - 1)) / 2 * Real.cos (↑(n + 2) * θ) = (∑ x ∈ range (n + 1), tocheb k x * Real.cos (↑x * θ) + tocheb k (n + 1) * Real.cos (↑(n + 1) * θ)) * Real.cos θ + …
        have : Real.cos ((n + 2) * θ) = 2 * Real.cos θ * Real.cos ((n + 1) * θ) - Real.cos (n * θ) := by
          rw [show (n + 2) * θ = (n + 1) * θ + θ by ring, show n * θ = (n + 1) * θ - θ by ring,
            Real.cos_add, Real.cos_sub]; /-> ⊢ Real.cos ((↑n + 1) * θ) * Real.cos θ - Real.sin ((↑n + 1) * θ) * Real.sin θ = … - (Real.cos ((↑n + 1) * θ) * Real.cos θ + Real.sin ((↑n + 1) * θ) * Real.sin θ) -/ ring
        push_cast
        --> ⊢ … + (tocheb k (n + 2 + 1) + 1 * tocheb k (n + 1)) / 2 * Real.cos ((↑n + 2) * θ) = (∑ j ∈ range (n + 1), tocheb k j * Real.cos (↑j * θ) + tocheb k (n + 1) * Real.cos ((↑n + 1) * θ)) * Real.cos θ + (tocheb k (n + 1 + 1) * Real.cos ((↑n + 1) * θ) + tocheb k (n + 1 + 2) * Real.cos ((↑n + 1 + 1) * θ)) / 2
        rw [show (n : ℝ) + 1 + 1 = n + 2 by ring, this]; /-> ⊢ … + … * (2 * Real.cos θ * Real.cos ((↑n + 1) * θ) - Real.cos (↑n * θ)) = … + (… + tocheb k (n + 1 + 2) * (2 * Real.cos θ * Real.cos ((↑n + 1) * θ) - Real.cos (↑n * θ))) / 2 -/ ring
    rw [key k, ← ih _ (by omega), tocheb_zero k (k + 1) (by omega), tocheb_zero k (k + 2) (by omega)]; /-> ⊢ Real.cos θ ^ (k + 1) = Real.cos θ ^ k * Real.cos θ + (0 * Real.cos (↑k * θ) + 0 * Real.cos ((↑k + 1) * θ)) / 2 -/ ring

lemma cheb_bound {t : ℝ} (ht : |t| ≤ 1) {n q : ℕ} (h : n ≤ q) (R : ℕ → ℝ) :
    |∑ j ∈ range q, R j * t ^ j| ≤
      ∑ j ∈ range n, |∑ l ∈ range ((n - j + 1) / 2), R (j + 2 * l) * tocheb (j + 2 * l) j| +
      ∑ j ∈ range (q - n), |R (n + j)| := by
  obtain ⟨r, rfl⟩ := Nat.exists_eq_add_of_le h
  --> r : ℕ;  h : n ≤ n + r
  --> ⊢ |∑ j ∈ range (n + r), R j * t ^ j| ≤ … + ∑ j ∈ range (n + r - n), |R (n + j)|
  rw [sum_range_add, Nat.add_sub_cancel_left]
  --> ⊢ |∑ x ∈ range n, R x * t ^ x + ∑ x ∈ range r, R (n + x) * t ^ (n + x)| ≤ … + ∑ j ∈ range r, |R (n + j)|
  refine (abs_add_le _ _).trans (add_le_add ?_ ((abs_sum_le_sum_abs _ _).trans (sum_le_sum fun j _ => ?_)))
  --> ⊢ |∑ x ∈ range n, R x * t ^ x| ≤ …
  · rw [← Real.cos_arccos (abs_le.1 ht).1 (abs_le.1 ht).2,
      sum_congr rfl fun k hk => by rw [cos_pow _ k n (mem_range.1 hk), mul_sum], sum_comm]
    --> ⊢ |∑ y ∈ range n, ∑ x ∈ range n, R x * (tocheb x y * Real.cos (↑y * Real.arccos t))| ≤ …
    refine (abs_sum_le_sum_abs _ _).trans (sum_le_sum fun j _ => ?_)
    --> j : ℕ;  x✝ : j ∈ range n  ⊢ |∑ x ∈ range n, R x * (tocheb x j * Real.cos (↑j * Real.arccos t))| ≤ …
    simp only [← mul_assoc, ← sum_mul]
    --> ⊢ |(∑ i ∈ range n, R i * tocheb i j) * Real.cos (↑j * Real.arccos t)| ≤ …
    rw [sum_parity n j _ fun k hk => by rw [tocheb_zero k j hk, mul_zero], abs_mul]
    --> ⊢ … * |Real.cos (↑j * Real.arccos t)| ≤ |∑ l ∈ range ((n - j + 1) / 2), R (j + 2 * l) * tocheb (j + 2 * l) j|
    exact mul_le_of_le_one_right (abs_nonneg _) (Real.abs_cos_le_one _)
  --> j : ℕ;  x✝ : j ∈ range r  ⊢ |R (n + j) * t ^ (n + j)| ≤ |R (n + j)|
  · rw [abs_mul, abs_pow]
    --> ⊢ |R (n + j)| * |t| ^ (n + j) ≤ |R (n + j)|
    exact mul_le_of_le_one_right (abs_nonneg _) (pow_le_one₀ (abs_nonneg _) ht)

lemma pair_integral (d q : ℕ) (S R : ℕ → ℝ) :
    ∫ t in (-1 : ℝ)..1, (∑ i ∈ range d, S i * (-t) ^ i) * ∑ j ∈ range q, R j * t ^ j =
    ∑ j ∈ range q, R j * ((-1) ^ j *
      ∑ l ∈ range ((d - j % 2 + 1) / 2), S (j % 2 + 2 * l) * Numerics.moment (j % 2 + 2 * l + j)) := by
  have h : ∀ i j, ∫ t in (-1 : ℝ)..1, S i * (-t) ^ i * (R j * t ^ j) =
      S i * R j * ((-1) ^ i + (-1) ^ j) / ((i + j : ℕ) + 1) := fun i j => by
    --> i j : ℕ
    --> ⊢ ∫ (t : ℝ) in -1..1, S i * (-t) ^ i * (R j * t ^ j) = S i * R j * ((-1) ^ i + (-1) ^ j) / (↑(i + j) + 1)
    have : ∀ t : ℝ, S i * (-t) ^ i * (R j * t ^ j) = S i * R j * (-1) ^ i * t ^ (i + j) := fun t => by
      --> t : ℝ  ⊢ S i * (-t) ^ i * (R j * t ^ j) = S i * R j * (-1) ^ i * t ^ (i + j)
      rw [neg_pow t]; /-> ⊢ S i * ((-1) ^ i * t ^ i) * (R j * t ^ j) = S i * R j * (-1) ^ i * t ^ (i + j) -/ ring
    simp only [this, intervalIntegral.integral_const_mul, integral_pow, one_pow]
    --> ⊢ S i * R j * (-1) ^ i * ((1 - (-1) ^ (i + j + 1)) / (↑(i + j) + 1)) = …
    rw [pow_succ, pow_add]
    --> ⊢ S i * R j * (-1) ^ i * ((1 - (-1) ^ i * (-1) ^ j * -1) / (↑(i + j) + 1)) = …
    rcases neg_one_pow_eq_or ℝ i with h | h <;> rw [h] <;> ring
  simp only [mul_sum (range q)]
  --> ⊢ ∫ (t : ℝ) in -1..1, ∑ i ∈ range q, (∑ i ∈ range d, S i * (-t) ^ i) * (R i * t ^ i) = …
  rw [intervalIntegral.integral_finsetSum fun _ _ => Continuous.intervalIntegrable (by fun_prop) _ _]
  --> ⊢ ∑ i ∈ range q, ∫ (x : ℝ) in -1..1, (∑ i ∈ range d, S i * (-x) ^ i) * (R i * x ^ i) = …
  refine sum_congr rfl fun j _ => ?_
  --> j : ℕ;  x✝ : j ∈ range q  ⊢ ∫ (x : ℝ) in -1..1, (∑ i ∈ range d, S i * (-x) ^ i) * (R j * x ^ j) = …
  simp only [sum_mul]
  --> ⊢ ∫ (x : ℝ) in -1..1, ∑ i ∈ range d, S i * (-x) ^ i * (R j * x ^ j) = …
  rw [intervalIntegral.integral_finsetSum fun _ _ => Continuous.intervalIntegrable (by fun_prop) _ _]
  --> ⊢ ∑ i ∈ range d, ∫ (x : ℝ) in -1..1, S i * (-x) ^ i * (R j * x ^ j) = …
  simp only [h]
  --> ⊢ ∑ x ∈ range d, S x * R j * ((-1) ^ x + (-1) ^ j) / (↑(x + j) + 1) = …
  rw [sum_parity d (j % 2), mul_sum, mul_sum]
  --> ⊢ ∑ l ∈ range ((d - j % 2 + 1) / 2), S (j % 2 + 2 * l) * R j * ((-1) ^ (j % 2 + 2 * l) + (-1) ^ j) / (↑(j % 2 + 2 * l + j) + 1) = ∑ i ∈ range ((d - j % 2 + 1) / 2), R j * ((-1) ^ j * (S (j % 2 + 2 * i) * Numerics.moment (j % 2 + 2 * i + j)))
  · refine sum_congr rfl fun l _ => ?_
    --> l : ℕ;  x✝ : l ∈ range ((d - j % 2 + 1) / 2)
    --> ⊢ … = R j * ((-1) ^ j * (S (j % 2 + 2 * l) * Numerics.moment (j % 2 + 2 * l + j)))
    rw [pow_add, pow_mul, ← neg_one_pow_eq_pow_mod_two]
    --> ⊢ S (j % 2 + 2 * l) * R j * ((-1) ^ j * ((-1) ^ 2) ^ l + (-1) ^ j) / (↑(j % 2 + 2 * l + j) + 1) = …
    simp only [Numerics.moment, cut_eq, neg_one_sq, one_pow]; /-> ⊢ S (j % 2 + 2 * l) * R j * ((-1) ^ j * 1 + (-1) ^ j) / (↑(j % 2 + 2 * l + j) + 1) = R j * ((-1) ^ j * (S (j % 2 + 2 * l) * (2 / (↑(j % 2 + 2 * l + j) + 1)))) -/ ring
  --> ⊢ ∀ (k : ℕ), k < j % 2 ∨ (k + j % 2) % 2 = 1 → S k * R j * ((-1) ^ k + (-1) ^ j) / (↑(k + j) + 1) = 0
  · intro k hk
    --> k : ℕ;  hk : k < j % 2 ∨ (k + j % 2) % 2 = 1
    rw [neg_one_pow_eq_pow_mod_two k, neg_one_pow_eq_pow_mod_two j]
    --> ⊢ S k * R j * ((-1) ^ (k % 2) + (-1) ^ (j % 2)) / (↑(k + j) + 1) = 0
    rcases (by omega : k % 2 = 0 ∧ j % 2 = 1 ∨ k % 2 = 1 ∧ j % 2 = 0) with h | h <;> simp [h.1, h.2]

open Numerics

def poly (w i : ℕ) (x : ℝ) : ℝ := ev (deg i) (fun k => D w (off i + k)) (x - c i)

lemma prim_eq (w i : ℕ) (x : ℝ) : prim w i x = pr (deg i) (fun k => D w (off i + k)) (x - c i) := by
  simp only [prim, pr]

/-- The residual of equation `w` on cell `s`. -/
def resid (w s : ℕ) (u : ℝ) : ℝ :=
  (gap w (idx w s 0) (idx w s 1) + (prim w (idx w s 1) (a2 - u) - prim w (idx w s 0) (a1 - u))) / W
    - poly w (idx w s 2) u⁻¹ / u ^ (2 * w) - (if w = 0 then Real.log u + g0 else 0)

attribute [local irreducible] D deg idx T cn peak terms gap c g0 eps eps2 in
lemma cell_spec {w s : ℕ} (hw : w < 2) (hT : T w s < T w (s + 1)) (hm0 : (T w s + T w (s + 1)) / 2 ≠ 0)
    (y : ℝ) (hy : y < 1) (hc : cell w s = y) :
    ∃ B, (∀ u ∈ Set.Ioo (T w s) (T w (s + 1)), |resid w s u| ≤ B) ∧
      (w = 1 → y = (T w (s + 1) - T w s) * B) ∧
      (w = 0 → B ≤ eps ∧ ∃ (P : ℝ → ℝ) (ρ : ℝ), Continuous P ∧
        (∀ u ∈ Set.Ioo (T w s) (T w (s + 1)), |resid w s u - P u| ≤ ρ) ∧
        (T w (s + 1) - T w s) * (peak 1 (idx w s 3) * ρ) ≤ eps2 ∧
        y = ∫ u in (T w s)..(T w (s + 1)), poly 1 (idx w s 3) u * P u) := by
  unfold cell at hc
  extract_lets -merge m h v z i1 i2 i3 i4 o1 o3 o4 d0 d1 d2 d3 d4 n x1 x2 x3 x4 D2 p1c p1a p1b p1 p2c p2a p2b p2
    p3c p3a p3b p3 p4c p4a p4b p4 pvc pva pvb pv phc pha phb ph e total q nc pzc pza pzb pz scale window source
    R rem sup big S tested at hc
  --> m h v z : ℝ;  i1 i2 i3 i4 o1 o3 o4 d0 d1 d2 d3 d4 n : ℕ;  x1 x2 x3 x4 : ℝ;  D2 : ℕ → ℝ;  p1c : ℝ
  --> p1a p1b p1 : ℕ → ℝ;  p2c : ℝ;  p2a p2b p2 : ℕ → ℝ;  p3c : ℝ;  p3a p3b p3 : ℕ → ℝ;  p4c : ℝ
  --> p4a p4b p4 : ℕ → ℝ;  pvc : ℝ;  pva pvb pv : ℕ → ℝ;  phc : ℝ;  pha phb ph e : ℕ → ℝ;  total : ℝ
  --> q nc : ℕ;  pzc : ℝ;  pza pzb pz : ℕ → ℝ;  scale : ℝ;  window source R : ℕ → ℝ;  rem sup big : ℝ
  --> S tested : ℕ → ℝ
  --> hc : (if |z| < 1 then if w = 0 then if sup ≤ eps ∧ 2 * h * (peak 1 i4 * rem) ≤ eps2 then h * ∑ j ∈ range q, R j * tested j else 1 else 2 * h * sup else 1) = y
  have hp1 : ∀ k, p1 k = x1 ^ k * ifac k := fun k => congrArg (· * ifac k) (pow_six x1 k)
  have hp2 : ∀ k, p2 k = x2 ^ k * ifac k := fun k => congrArg (· * ifac k) (pow_six x2 k)
  have hp3 : ∀ k, p3 k = x3 ^ k * ifac k := fun k => congrArg (· * ifac k) (pow_six x3 k)
  have hp4 : ∀ k, p4 k = x4 ^ k * ifac k := fun k => congrArg (· * ifac k) (pow_six x4 k)
  have hpv : ∀ k, pv k = v ^ k * ifac k := fun k => congrArg (· * ifac k) (pow_six v k)
  have hph : ∀ k, ph k = h ^ k * ifac k := fun k => congrArg (· * ifac k) (pow_six h k)
  have hpz : ∀ k, pz k = z ^ k := pow_six z
  have hm : m ≠ 0 := hm0
  have hh : 0 < h := by simp only [h]; /-> ⊢ 0 < (T w (s + 1) - T w s) / 2 -/ linarith
  have hlo : T w s = m - h := by simp only [m, h]; /-> ⊢ T w s = (T w s + T w (s + 1)) / 2 - (T w (s + 1) - T w s) / 2 -/ ring
  have hhi : T w (s + 1) = m + h := by simp only [m, h]; /-> ⊢ T w (s + 1) = (T w s + T w (s + 1)) / 2 + (T w (s + 1) - T w s) / 2 -/ ring
  have hn : d1 + 1 ≤ n ∧ d2 + 1 ≤ n ∧ d3 ≤ n := by simp only [n]; /-> ⊢ d1 + 1 ≤ max (max d1 d2 + 1) (max d3 d4) ∧ d2 + 1 ≤ max (max d1 d2 + 1) (max d3 d4) ∧ d3 ≤ max (max d1 d2 + 1) (max d3 d4) -/ omega
  have hq : n ≤ q := le_max_left _ _
  have hz : |z| < 1 := by by_contra h; rw [if_neg h] at hc; /-> hc : 1 = y;  hph : ∀ (k : ℕ), ph k = h✝ ^ k * ifac k;  hh : 0 < h✝;  hlo : T w s = m - h✝;  hhi : T w (s + 1) = m + h✝;  h : ¬|z| < 1  ⊢ False -/ linarith
  rw [if_pos hz] at hc
  --> hc : (if w = 0 then … else 2 * h * sup) = y
  have model : ∀ t, |t| ≤ 1 → |resid w s (m - h * t) - ∑ j ∈ range q, R j * t ^ j| ≤ rem := by
    intro t ht
    --> t : ℝ;  ht : |t| ≤ 1
    have hzt : |z * t| ≤ |z| := by rw [abs_mul]; /-> ⊢ |z| * |t| ≤ |z| -/ exact mul_le_of_le_one_right (abs_nonneg _) ht
    have h1z : 1 - z * t ≠ 0 := by linarith [le_abs_self (z * t)]
    have hu : m - h * t = m * (1 - z * t) := by simp only [z, v]; /-> ⊢ m - h * t = m * (1 - h * (1 / m) * t) -/ field_simp
    have e1 : (gap w i1 i2 + (prim w i2 (a2 - (m - h * t)) - prim w i1 (a1 - (m - h * t)))) / W =
        ∑ j ∈ range q, (if j < n then window j * ph j * iW else 0) * t ^ j := by
      have k1 : prim w i2 (a2 - (m - h * t)) - prim w i1 (a1 - (m - h * t)) =
          pr d2 D2 (x2 + h * t) - pr d1 (fun k => D w (o1 + k)) (x1 + h * t) := by
        rw [prim_eq, prim_eq, show a2 - (m - h * t) - c i2 = x2 + h * t by simp only [x2]; /-> ⊢ a2 - (m - h * t) - c i2 = a2 - m - c i2 + h * t -/ ring,
          show a1 - (m - h * t) - c i1 = x1 + h * t by simp only [x1]; /-> ⊢ a1 - (m - h * t) - c i1 = a1 - m - c i1 + h * t -/ ring]
        --> ⊢ pr (deg i2) (fun k => D w (off i2 + k)) (x2 + h * t) - pr (deg i1) (fun k => D w (off i1 + k)) (x1 + h * t) = …
        simp only [d2, D2, pr_merge]
        --> ⊢ … = pr (deg i2) (fun k => D w (off i2 + k)) (x2 + h * t) - pr d0 (fun k => D w (o1 + k)) (x2 + h * t) - …
        by_cases hcn : cn i2 - cn i1 = Wn
        --> hcn : cn i2 - cn i1 = Wn
        · have : x1 = x2 := by simp only [x1, x2, a2, W, c, ← hcn]; /-> ⊢ a1 - m - cn i1 / den = a1 + (cn i2 - cn i1) / den - m - cn i2 / den -/ ring
          simp only [d1, d0, if_pos hcn, Nat.sub_self, this, o1]
          --> ⊢ … - pr (deg i1) (fun k => D w (off i1 + k)) (x2 + h * t) = … - pr (deg i1) (fun k => D w (off i1 + k)) (x2 + h * t) - pr 0 (fun k => D w (off i1 + k)) (x2 + h * t)
          rw [show pr 0 _ _ = 0 from sum_range_zero _, sub_zero]
        --> hcn : ¬cn i2 - cn i1 = Wn
        · simp only [d1, d0, if_neg hcn, Nat.sub_zero, o1]
          --> ⊢ … = … - pr 0 (fun k => D w (off i1 + k)) (x2 + h * t) - pr (deg i1) (fun k => D w (off i1 + k)) (x1 + h * t)
          rw [show pr 0 _ _ = 0 from sum_range_zero _, sub_zero]
      have k2 : ∀ j, window j = (if j = 0 then gap w i1 i2 else 0) +
          (pjet d2 D2 x2 j - pjet d1 (fun k => D w (o1 + k)) x1 j) := fun j => by
        --> j : ℕ
        --> ⊢ window j = (if j = 0 then gap w i1 i2 else 0) + (pjet d2 D2 x2 j - pjet d1 (fun k => D w (o1 + k)) x1 j)
        simp only [window, pjet, pr, jet, hp1, hp2]; split_ifs <;> simp only [zero_add]
      have k3 : gap w i1 i2 = ∑ j ∈ range n, (if j = 0 then gap w i1 i2 else 0) * ((h * t) ^ j * ifac j) := by
        rw [sum_eq_single_of_mem 0 (mem_range.2 (by omega)) fun j _ hj => by rw [if_neg hj, zero_mul]]
        --> ⊢ gap w i1 i2 = (if 0 = 0 then gap w i1 i2 else 0) * ((h * t) ^ 0 * ifac 0)
        simp [ifac]
      rw [sum_cut hq _ fun j hj => by rw [if_neg (not_lt.2 hj), zero_mul], k1, pr_shift hn.1, pr_shift hn.2.1]
      --> ⊢ (gap w i1 i2 + (∑ j ∈ range n, pjet d2 D2 x2 j * ((h * t) ^ j * ifac j) - ∑ j ∈ range n, pjet d1 (fun k => D w (o1 + k)) x1 j * ((h * t) ^ j * ifac j))) / W = ∑ j ∈ range n, …
      conv_lhs => rw [k3, ← sum_sub_distrib, ← sum_add_distrib, sum_div]
      --> ⊢ ∑ i ∈ range n, ((if i = 0 then gap w i1 i2 else 0) * ((h * t) ^ i * ifac i) + (pjet d2 D2 x2 i * ((h * t) ^ i * ifac i) - pjet d1 (fun k => D w (o1 + k)) x1 i * ((h * t) ^ i * ifac i))) / W = …
      refine sum_congr rfl fun j hj => ?_
      --> j : ℕ;  hj : j ∈ range n
      --> ⊢ ((if j = 0 then gap w i1 i2 else 0) * ((h * t) ^ j * ifac j) + (pjet d2 D2 x2 j * ((h * t) ^ j * ifac j) - pjet d1 (fun k => D w (o1 + k)) x1 j * ((h * t) ^ j * ifac j))) / W = …
      rw [if_pos (mem_range.1 hj), k2, hph, iW, mul_pow]; /-> ⊢ ((if j = 0 then gap w i1 i2 else 0) * (h ^ j * t ^ j * ifac j) + (pjet d2 D2 x2 j * (h ^ j * t ^ j * ifac j) - … * (h ^ j * t ^ j * ifac j))) / W = ((if j = 0 then gap w i1 i2 else 0) + (pjet d2 D2 x2 j - pjet d1 (fun k => D w (o1 + k)) x1 j)) * (h ^ j * ifac j) * (1 / W) * t ^ j -/ ring
    have e2 : poly w i3 (m - h * t)⁻¹ / (m - h * t) ^ (2 * w) =
        scale * ∑ k ∈ range d3, e k * (z * t) ^ k / (1 - z * t) ^ (k + 2 * w) := by
      rw [hu]
      --> ⊢ poly w i3 (m * (1 - z * t))⁻¹ / (m * (1 - z * t)) ^ (2 * w) = …
      generalize z * t = r at h1z
      --> r : ℝ;  h1z : 1 - r ≠ 0
      --> ⊢ poly w i3 (m * (1 - r))⁻¹ / (m * (1 - r)) ^ (2 * w) = scale * ∑ k ∈ range d3, e k * r ^ k / (1 - r) ^ (k + 2 * w)
      rw [poly, show (m * (1 - r))⁻¹ - c i3 = x3 + v * r / (1 - r) by simp only [x3, v]; field_simp; /-> ⊢ 1 - m * (1 - r) * c i3 = (1 - r) * (1 - m * c i3) + r -/ ring,
        ev_shift le_rfl, sum_div, mul_sum]
      --> ⊢ ∑ i ∈ range (deg i3), jet (deg i3) (fun k => D w (off i3 + k)) x3 i * ((v * r / (1 - r)) ^ i * ifac i) / (m * (1 - r)) ^ (2 * w) = ∑ i ∈ range d3, scale * (e i * r ^ i / (1 - r) ^ (i + 2 * w))
      refine sum_congr rfl fun k _ => ?_
      --> k : ℕ;  x✝ : k ∈ range d3
      --> ⊢ jet (deg i3) (fun k => D w (off i3 + k)) x3 k * ((v * r / (1 - r)) ^ k * ifac k) / (m * (1 - r)) ^ (2 * w) = scale * (e k * r ^ k / (1 - r) ^ (k + 2 * w))
      have : e k = jet (deg i3) (fun k => D w (off i3 + k)) x3 k * (v ^ k * ifac k) := by
        simp only [e, hp3, hpv, jet, d3, o3]
      rw [this]
      --> ⊢ … = scale * (jet (deg i3) (fun k => D w (off i3 + k)) x3 k * (v ^ k * ifac k) * r ^ k / (1 - r) ^ (k + 2 * w))
      simp only [scale, v, div_pow, mul_pow, pow_add, one_pow]; /-> ⊢ … * (1 / m ^ k * r ^ k / (1 - r) ^ k * ifac k) / (m ^ (2 * w) * (1 - r) ^ (2 * w)) = 1 / m ^ (2 * w) * (… * (1 / m ^ k * ifac k) * r ^ k / ((1 - r) ^ k * (1 - r) ^ (2 * w))) -/ field_simp
    have b2 := conformal hzt hz (hn.2.2.trans hq) hw e
    --> b2 : |∑ k ∈ range d3, e k * (z * t) ^ k / (1 - z * t) ^ (k + 2 * w) - ∑ j ∈ range q, (∑ k ∈ range (min (j + 1) d3), e k * multi (k + 2 * w) (j - k)) * (z * t) ^ j| ≤ (∑ k ∈ range d3, |e k| * multi (k + 2 * w) (q - k)) * |z| ^ q / (1 - |z|) ^ (d3 + 2)
    have hsc : 0 ≤ scale := by simp only [scale]; rw [pow_mul]; /-> ⊢ 0 ≤ (v ^ 2) ^ w -/ exact pow_nonneg (sq_nonneg _) _
    have b3 : |(if w = 0 then Real.log (m - h * t) + g0 else 0) - ∑ j ∈ range q, source j * (z * t) ^ j| ≤
        (if w = 0 then 1 else 0) * (|z| ^ q / (1 - |z|) ^ (d3 + 2)) := by
      by_cases h0 : w = 0
      --> h0 : w = 0
      · simp only [source, if_pos h0, one_mul]
        --> ⊢ |Real.log (m - h * t) + g0 - ∑ x ∈ range q, (if x = 0 then Real.log |m| + g0 else -inverse x) * (z * t) ^ x| ≤ |z| ^ q / (1 - |z|) ^ (d3 + 2)
        rw [hu, Real.log_mul hm h1z, Real.log_abs, add_comm (Real.log m) (Real.log _), add_assoc]
        --> ⊢ |Real.log (1 - z * t) + (Real.log m + g0) - ∑ x ∈ range q, (if x = 0 then Real.log m + g0 else -inverse x) * (z * t) ^ x| ≤ |z| ^ q / (1 - |z|) ^ (d3 + 2)
        exact log_rem hzt hz (by omega) _ _
      --> h0 : ¬w = 0
      · simp only [source, if_neg h0, zero_mul, sum_const_zero, sub_zero, abs_zero, le_rfl]
    have e4 : ∑ j ∈ range q, R j * t ^ j = ∑ j ∈ range q, (if j < n then window j * ph j * iW else 0) * t ^ j -
        scale * ∑ j ∈ range q, (∑ k ∈ range (min (j + 1) d3), e k * multi (k + 2 * w) (j - k)) * (z * t) ^ j -
        ∑ j ∈ range q, source j * (z * t) ^ j := by
      rw [mul_sum, ← sum_sub_distrib, ← sum_sub_distrib]
      --> ⊢ ∑ j ∈ range q, R j * t ^ j = ∑ x ∈ range q, ((if x < n then window x * ph x * iW else 0) * t ^ x - scale * ((∑ k ∈ range (min (x + 1) d3), e k * multi (k + 2 * w) (x - k)) * (z * t) ^ x) - source x * (z * t) ^ x)
      refine sum_congr rfl fun j _ => ?_
      --> j : ℕ;  x✝ : j ∈ range q
      --> ⊢ R j * t ^ j = (if j < n then window j * ph j * iW else 0) * t ^ j - scale * ((∑ k ∈ range (min (j + 1) d3), e k * multi (k + 2 * w) (j - k)) * (z * t) ^ j) - source j * (z * t) ^ j
      simp only [R, cut_eq, hpz]; rw [mul_pow z t]; /-> ⊢ (… - (scale * ∑ k ∈ range (min (j + 1) d3), e k * multi (k + 2 * w) (j - k) + source j) * z ^ j) * t ^ j = (if j < n then window j * ph j * iW else 0) * t ^ j - scale * (… * (z ^ j * t ^ j)) - source j * (z ^ j * t ^ j) -/ ring
    have b2 := mul_le_mul_of_nonneg_left b2 hsc
    --> b2 : scale * … ≤ scale * (… / (1 - |z|) ^ (d3 + 2))
    conv_lhs at b2 => rw [← abs_of_nonneg hsc, ← abs_mul]
    --> b2 : |scale * (… - …)| ≤ …
    rw [resid, e1, e2, e4]
    --> ⊢ |(∑ j ∈ range q, (if j < n then window j * ph j * iW else 0) * t ^ j - scale * ∑ k ∈ range d3, e k * (z * t) ^ k / (1 - z * t) ^ (k + 2 * w) - if w = 0 then Real.log (m - h * t) + g0 else 0) - (∑ j ∈ range q, (if j < n then window j * ph j * iW else 0) * t ^ j - scale * ∑ j ∈ range q, (∑ k ∈ range (min (j + 1) d3), e k * multi (k + 2 * w) (j - k)) * (z * t) ^ j - ∑ j ∈ range q, source j * (z * t) ^ j)| ≤ rem
    refine le_trans (le_of_eq ?_) (((abs_add_le _ _).trans (add_le_add b2 b3)).trans (le_of_eq ?_))
    --> ⊢ … = |scale * (∑ k ∈ range d3, e k * (z * t) ^ k / (1 - z * t) ^ (k + 2 * w) - ∑ j ∈ range q, (∑ k ∈ range (min (j + 1) d3), e k * multi (k + 2 * w) (j - k)) * (z * t) ^ j) + ((if w = 0 then Real.log (m - h * t) + g0 else 0) - ∑ j ∈ range q, source j * (z * t) ^ j)|
    · rw [← abs_neg]; congr 1; ring
    --> ⊢ scale * ((∑ k ∈ range d3, |e k| * multi (k + 2 * w) (q - k)) * |z| ^ q / (1 - |z|) ^ (d3 + 2)) + (if w = 0 then 1 else 0) * (|z| ^ q / (1 - |z|) ^ (d3 + 2)) = rem
    · simp only [rem]; push_cast; /-> ⊢ … = (scale * ∑ k ∈ range d3, |e k| * multi (k + 2 * w) (q - k) + if w = 0 then 1 else 0) * |z| ^ q / (1 - |z|) ^ (d3 + 2) -/ ring
  have coord : ∀ u ∈ Set.Ioo (T w s) (T w (s + 1)), |(m - u) / h| ≤ 1 ∧ m - h * ((m - u) / h) = u := by
    rintro u ⟨h1, h2⟩
    --> u : ℝ;  h1 : T w s < u;  h2 : u < T w (s + 1)
    refine ⟨?_, by rw [mul_div_cancel₀ _ hh.ne']; /-> ⊢ m - (m - u) = u -/ ring⟩
    --> ⊢ |(m - u) / h| ≤ 1
    rw [abs_div, abs_of_pos hh, div_le_one hh, abs_le]; /-> ⊢ -h ≤ m - u ∧ m - u ≤ h -/ constructor <;> linarith
  have hlen : T w (s + 1) - T w s = 2 * h := by simp only [h]; /-> ⊢ T w (s + 1) - T w s = 2 * ((T w (s + 1) - T w s) / 2) -/ ring
  refine ⟨sup, fun u hu => ?_, fun h1 => ?_, fun h0 => ?_⟩
  --> u : ℝ;  hu : u ∈ Set.Ioo (T w s) (T w (s + 1))  ⊢ |resid w s u| ≤ sup
  · have k1 := model _ (coord u hu).1
    --> k1 : |resid w s (m - h * ((m - u) / h)) - ∑ j ∈ range q, R j * ((m - u) / h) ^ j| ≤ rem
    rw [(coord u hu).2] at k1
    --> k1 : |resid w s u - ∑ j ∈ range q, R j * ((m - u) / h) ^ j| ≤ rem
    have k2 := cheb_bound (coord u hu).1 (show nc ≤ q from min_le_left _ _) R
    --> k2 : |∑ j ∈ range q, R j * ((m - u) / h) ^ j| ≤ ∑ j ∈ range nc, |∑ l ∈ range ((nc - j + 1) / 2), R (j + 2 * l) * tocheb (j + 2 * l) j| + ∑ j ∈ range (q - nc), |R (nc + j)|
    refine le_trans ?_ (add_le_add k2 k1)
    --> ⊢ |resid w s u| ≤ |∑ j ∈ range q, R j * ((m - u) / h) ^ j| + |resid w s u - ∑ j ∈ range q, R j * ((m - u) / h) ^ j|
    exact sub_le_iff_le_add'.1 (abs_sub_abs_le_abs_sub _ _)
  --> h1 : w = 1  ⊢ y = (T w (s + 1) - T w s) * sup
  · rw [if_neg (by omega)] at hc; /-> hc : 2 * h * sup = y -/ rw [hlen, hc]
  --> h0 : w = 0  ⊢ sup ≤ eps ∧ …
  · rw [if_pos h0] at hc
    --> hc : (if sup ≤ eps ∧ 2 * h * (peak 1 i4 * rem) ≤ eps2 then h * ∑ j ∈ range q, R j * tested j else 1) = y
    have ok : sup ≤ eps ∧ 2 * h * (peak 1 i4 * rem) ≤ eps2 := by
      by_contra h; rw [if_neg h] at hc; /-> hc : 1 = y;  hph : ∀ (k : ℕ), ph k = h✝ ^ k * ifac k;  hh : 0 < h✝;  hlo : T w s = m - h✝;  hhi : T w (s + 1) = m + h✝;  model : ∀ (t : ℝ), |t| ≤ 1 → |resid w s (m - h✝ * t) - ∑ j ∈ range q, R j * t ^ j| ≤ rem;  coord : ∀ u ∈ Set.Ioo (T w s) (T w (s + 1)), |(m - u) / h✝| ≤ 1 ∧ m - h✝ * ((m - u) / h✝) = u;  hlen : T w (s + 1) - T w s = 2 * h✝;  h : ¬(sup ≤ eps ∧ 2 * h✝ * (peak 1 i4 * rem) ≤ eps2)  ⊢ False -/ exact hy.ne hc.symm
    rw [if_pos ok] at hc
    --> hc : h * ∑ j ∈ range q, R j * tested j = y
    refine ⟨ok.1, fun u => ∑ j ∈ range q, R j * ((m - u) / h) ^ j, rem, by fun_prop, fun u hu => ?_,
      hlen ▸ ok.2, ?_⟩
    --> u : ℝ;  hu : u ∈ Set.Ioo (T w s) (T w (s + 1))
    --> ⊢ |resid w s u - (fun u => ∑ j ∈ range q, R j * ((m - u) / h) ^ j) u| ≤ rem
    · have k1 := model _ (coord u hu).1
      --> k1 : |resid w s (m - h * ((m - u) / h)) - ∑ j ∈ range q, R j * ((m - u) / h) ^ j| ≤ rem
      rwa [(coord u hu).2] at k1
    --> ⊢ y = ∫ (u : ℝ) in T w s..T w (s + 1), poly 1 (idx w s 3) u * (fun u => ∑ j ∈ range q, R j * ((m - u) / h) ^ j) u
    · have k := intervalIntegral.mul_integral_comp_sub_mul (a := -1) (b := 1) (c := h) (d := m)
        (f := fun u => poly 1 i4 u * ∑ j ∈ range q, R j * ((m - u) / h) ^ j)
      --> k : h * ∫ (x : ℝ) in -1..1, poly 1 i4 (m - h * x) * ∑ j ∈ range q, R j * ((m - (m - h * x)) / h) ^ j = ∫ (x : ℝ) in m - h * 1..m - h * -1, poly 1 i4 x * ∑ j ∈ range q, R j * ((m - x) / h) ^ j
      rw [mul_one, mul_neg_one, sub_neg_eq_add, ← hlo, ← hhi] at k
      --> k : … = ∫ (x : ℝ) in T w s..T w (s + 1), …
      have k2 : ∀ t, poly 1 i4 (m - h * t) = ∑ i ∈ range d4, S i * (-t) ^ i := fun t => by
        --> t : ℝ  ⊢ poly 1 i4 (m - h * t) = ∑ i ∈ range d4, S i * (-t) ^ i
        rw [poly, show m - h * t - c i4 = x4 + h * -t by simp only [x4]; ring, ev_shift le_rfl]
        --> ⊢ ∑ j ∈ range (deg i4), jet (deg i4) (fun k => D 1 (off i4 + k)) x4 j * ((h * -t) ^ j * ifac j) = ∑ i ∈ range d4, S i * (-t) ^ i
        refine sum_congr rfl fun i _ => ?_
        --> i : ℕ;  x✝ : i ∈ range d4
        --> ⊢ jet (deg i4) (fun k => D 1 (off i4 + k)) x4 i * ((h * -t) ^ i * ifac i) = S i * (-t) ^ i
        simp only [S, cut_eq, hp4, hph, jet, d4, o4]; rw [mul_pow]; /-> ⊢ (∑ x ∈ range (deg i4 - i), D 1 (off i4 + (i + x)) * (x4 ^ x * ifac x)) * (h ^ i * (-t) ^ i * ifac i) = (∑ x ∈ range (deg i4 - i), D 1 (off i4 + (i + x)) * (x4 ^ x * ifac x)) * (h ^ i * ifac i) * (-t) ^ i -/ ring
      simp only [k2, sub_sub_cancel, mul_div_cancel_left₀ _ hh.ne'] at k
      --> k : h * ∫ (x : ℝ) in -1..1, (∑ i ∈ range d4, S i * (-x) ^ i) * ∑ x_1 ∈ range q, R x_1 * x ^ x_1 = …
      rw [pair_integral] at k
      --> k : h * ∑ j ∈ range q, R j * ((-1) ^ j * ∑ l ∈ range ((d4 - j % 2 + 1) / 2), S (j % 2 + 2 * l) * moment (j % 2 + 2 * l + j)) = …
      rw [← hc]; refine Eq.trans ?_ k
      --> ⊢ h * ∑ j ∈ range q, R j * tested j = h * ∑ j ∈ range q, R j * ((-1) ^ j * ∑ l ∈ range ((d4 - j % 2 + 1) / 2), S (j % 2 + 2 * l) * moment (j % 2 + 2 * l + j))
      congr 1
      --> ⊢ ∑ j ∈ range q, R j * tested j = …
      refine sum_congr rfl fun j _ => ?_
      --> j : ℕ;  x✝ : j ∈ range q  ⊢ R j * tested j = …
      rw [neg_one_pow_eq_pow_mod_two]
      --> ⊢ R j * tested j = R j * ((-1) ^ (j % 2) * …)
      simp only [tested]
      --> ⊢ (R j * if j % 2 = 0 then … else -∑ l ∈ range ((d4 - j % 2 + 1) / 2), S (j % 2 + 2 * l) * moment (j % 2 + 2 * l + j)) = R j * ((-1) ^ (j % 2) * ∑ l ∈ range ((d4 - j % 2 + 1) / 2), S (j % 2 + 2 * l) * moment (j % 2 + 2 * l + j))
      rcases Nat.mod_two_eq_zero_or_one j with hj | hj
      --> hj : j % 2 = 0
      · rw [if_pos hj, hj, pow_zero, one_mul]
      --> hj : j % 2 = 1
      · rw [if_neg (by omega), hj, pow_one, neg_one_mul]

end Anderson
end
noncomputable section
namespace Anderson
open Finset Numerics

attribute [local irreducible] D deg idx cn bn terms g0 eps eps2 M hole cell j1 j2 top

/-! ## Part 3. The trial functions and their residuals -/

lemma W_eq : disorder = W := by norm_num [disorder, W, Wn, den]
lemma a_eq : a₁ = a1 := by norm_num [a₁, disorder, energy, a1, an, den]
lemma den_pos : 0 < den := by norm_num [den]
lemma Y_pos : 0 < Y := by unfold Y; /-> ⊢ 0 < 2 ^ count 0 -/ positivity

/-- The assertions of `numerics.py`, by name. -/
structure Good : Prop where
  bmono : ∀ i < N, b i < b (i + 1)
  bne : ∀ i < N + 1, bn i ≠ 0
  peak : ∀ i < N, ∀ w < 2, peak w i ≤ top
  Tends : ∀ w < 2, hole w < M w ∧ T w 0 = -Y ∧ T w (hole w) = -1 / Y ∧ T w (hole w + 1) = 1 / Y ∧ T w (M w) = Y
  corn : ∀ w < 2, ∀ s < M w + 1, corner w s / 4 ≤ N
  Tmono : ∀ w < 2, ∀ s < M w, T w s < T w (s + 1)
  inside : ∀ w < 2, ∀ s < M w, s = hole w ∨ 0 < bn (idx w s 2) * bn (idx w s 2 + 1) ∧ ∀ k < 4 - w,
    idx w s k < N ∧ before (corner w s % 4) (corner w s / 4) k (idx w s k + (1 - k / 3)) = 0 ∧
    before k (idx w s k + k / 3) (corner w (s + 1) % 4) (corner w (s + 1) / 4) = 0
  res : ∀ w < 2, ∀ s < M w, result w s < 1
  basic : 0 < W ∧ -A < a1 ∧ a1 + W < A ∧ 2 * A + 2 ≤ Y ∧ 0 < mid ∧ mid + 1 < N
  bends : b 0 = -(Y + A) ∧ b 1 = A - Y ∧ b mid = -1 / Y ∧ b (mid + 1) = 1 / Y ∧ b (N - 1) = Y - A ∧ b N = Y + A
  const : deg 0 = 1 ∧ deg mid = 1 ∧ deg (N - 1) = 1 ∧ D 1 (off 0) = 0 ∧ D 1 (off mid) = 0 ∧ D 1 (off (N - 1)) = 0
  js : j1 < N ∧ j2 < N ∧ bn j1 ≤ an - den / Y ∧ an - den / Y ≤ bn (j1 + 1) ∧
    bn j2 ≤ an + Wn - den / Y ∧ an + Wn - den / Y ≤ bn (j2 + 1)
  tails : outer ≤ eps ∧ Numerics.inner ≤ eps
  target : (∀ t < targets, tedge t < tedge (t + 1) ∧ tedge (t + 1) ≤ K) ∧ ugrid 0 ≤ -(A + 1) ∧ A + 1 < ugrid L
  band : ∀ i < K + L, Numerics.«first» i + Numerics.length i ≤ K
  xcell : ∀ i < K, grid i < grid (i + 1) ∧ (Numerics.length i = 0 ∨ 0 < grid i * grid (i + 1) ∧
    a1 - 1 / grid (i + 1) ≤ grid (Numerics.«first» i) ∧ grid (Numerics.«first» i + Numerics.length i) ≤ a1 + W - 1 / grid i)
  ucell : ∀ i < L, a1 - ugrid i ≤ grid (Numerics.«first» (K + i)) ∧
    grid (Numerics.«first» (K + i) + Numerics.length (K + i)) ≤ a1 + W - ugrid (i + 1) ∧
    ∀ j < 2, ∀ t < targets, beta t * W ≤ ∑ l ∈ range (Numerics.length (K + i)), visit (steps + j) t (Numerics.«first» (K + i) + l)
  pos : 0 < alpha ∧ alpha ≤ 1 ∧ 0 < Numerics.norm
  last : (lower - g0) * Numerics.norm < pairing - error ∧ pairing + error < (upper - g0) * Numerics.norm

lemma good (H : Facts) : Good := by
  obtain ⟨h1, h2, h3, h4, h5, h6, h7, h8, h9, h10, h11, h12, h13, h14, h15, h16, h17, h18, h19, -⟩ := H
  --> h1 : ∀ i < N, b i < b (i + 1);  h2 : ∀ i < N + 1, bn i ≠ 0;  h3 : ∀ i < N, ∀ w < 2, peak w i ≤ top
  --> h4 : ∀ w < 2, hole w < M w ∧ T w 0 = -Y ∧ T w (hole w) = -1 / Y ∧ T w (hole w + 1) = 1 / Y ∧ T w (M w) = Y
  --> h5 : ∀ w < 2, ∀ s < M w + 1, corner w s / 4 ≤ N;  h6 : ∀ w < 2, ∀ s < M w, T w s < T w (s + 1)
  --> h7 : ∀ w < 2, ∀ s < M w, s = hole w ∨ 0 < bn (idx w s 2) * bn (idx w s 2 + 1) ∧ ∀ k < 4 - w, idx w s k < N ∧ before (corner w s % 4) (corner w s / 4) k (idx w s k + (1 - k / 3)) = 0 ∧ before k (idx w s k + k / 3) (corner w (s + 1) % 4) (corner w (s + 1) / 4) = 0
  --> h8 : ∀ w < 2, ∀ s < M w, result w s < 1
  --> h9 : 0 < W ∧ -A < a1 ∧ a2 < A ∧ 2 * A + 2 ≤ Y ∧ 0 < mid ∧ mid + 1 < N
  --> h10 : b 0 = -(Y + A) ∧ b 1 = A - Y ∧ b mid = -1 / Y ∧ b (mid + 1) = 1 / Y ∧ b (N - 1) = Y - A ∧ b N = Y + A
  --> h11 : deg 0 = 1 ∧ deg mid = 1 ∧ deg (N - 1) = 1 ∧ D 1 (off 0) = 0 ∧ D 1 (off mid) = 0 ∧ D 1 (off (N - 1)) = 0
  --> h12 : j1 < N ∧ j2 < N ∧ bn j1 ≤ an - den / Y ∧ an - den / Y ≤ bn (j1 + 1) ∧ bn j2 ≤ an + Wn - den / Y ∧ an + Wn - den / Y ≤ bn (j2 + 1)
  --> h13 : outer ≤ eps ∧ Numerics.inner ≤ eps
  --> h14 : (∀ t < targets, tedge t < tedge (t + 1) ∧ tedge (t + 1) ≤ K) ∧ ugrid 0 ≤ -(A + 1) ∧ A + 1 < ugrid L
  --> h15 : ∀ i < K + L, first i + length i ≤ K
  --> h16 : ∀ i < K, grid i < grid (i + 1) ∧ (length i = 0 ∨ 0 < grid i * grid (i + 1) ∧ a1 - 1 / grid (i + 1) ≤ grid (first i) ∧ grid (first i + length i) ≤ a2 - 1 / grid i)
  --> h17 : ∀ i < L, a1 - ugrid i ≤ grid (first (K + i)) ∧ grid (first (K + i) + length (K + i)) ≤ a2 - ugrid (i + 1) ∧ ∀ j < 2, ∀ t < targets, beta t * W ≤ ∑ l ∈ range (length (K + i)), visit (steps + j) t (first (K + i) + l)
  --> h18 : 0 < alpha ∧ alpha ≤ 1 ∧ 0 < Numerics.norm
  --> h19 : (lower - g0) * Numerics.norm < pairing - error ∧ pairing + error < (upper - g0) * Numerics.norm
  exact ⟨h1, h2, h3, h4, h5, h6, h7, h8, h9, h10, h11, h12, h13, h14, h15, h16, h17, h18, h19⟩

lemma seq_mono {t : ℕ → ℝ} {n : ℕ} (h : ∀ i < n, t i < t (i + 1)) {i j : ℕ} (hij : i ≤ j) (hj : j ≤ n) :
    t i ≤ t j := by
  induction j, hij using Nat.le_induction with
  | base => exact le_rfl
  | succ j _ ih => exact (ih (by omega)).trans (h j hj).le

lemma seq_find (t : ℕ → ℝ) {n : ℕ} {x : ℝ} (h0 : t 0 ≤ x) (h : x < t n) : ∃ i < n, t i ≤ x ∧ x < t (i + 1) := by
  induction n with
  | zero => linarith
  | succ n ih =>
    rcases lt_or_ge x (t n) with h1 | h1
    · obtain ⟨i, hi, h2⟩ := ih h1; exact ⟨i, by omega, h2⟩
    · exact ⟨n, by omega, h1, h⟩

lemma inv_between {p q u : ℝ} (h : 0 < p * q) (h1 : p < u) (h2 : u < q) : u ≠ 0 ∧ q⁻¹ < u⁻¹ ∧ u⁻¹ < p⁻¹ := by
  rcases mul_pos_iff.1 h with ⟨hp, hq⟩ | ⟨hp, hq⟩
  --> hp : 0 < p;  hq : 0 < q
  · exact ⟨(hp.trans h1).ne', inv_strictAnti₀ (hp.trans h1) h2, inv_strictAnti₀ hp h1⟩
  --> hp : p < 0;  hq : q < 0
  · exact ⟨(h2.trans hq).ne, (inv_lt_inv_of_neg hq (h2.trans hq)).2 h2, (inv_lt_inv_of_neg (h2.trans hq) hp).2 h1⟩

lemma int_Ioo {p q : ℝ} (h : p ≤ q) (g : ℝ → ℝ) : ∫ x in p..q, g x = ∫ x in Set.Ioo p q, g x := by
  rw [intervalIntegral.integral_of_le h, integral_Ioc_eq_integral_Ioo]

lemma int_bound {p q B : ℝ} (h : p ≤ q) {g : ℝ → ℝ} (hg : ∀ x ∈ Set.Ioo p q, |g x| ≤ B) :
    |∫ x in p..q, g x| ≤ (q - p) * B := by
  rw [int_Ioo h]
  --> ⊢ |∫ (x : ℝ) in Set.Ioo p q, g x| ≤ (q - p) * B
  refine (norm_setIntegral_le_of_norm_le_const (f := g) measure_Ioo_lt_top hg).trans ?_
  --> ⊢ B * volume.real (Set.Ioo p q) ≤ (q - p) * B
  simp [h, mul_comm]

open Classical in
/-- The trial functions: piecewise polynomials, continued by `log |x|` and by zero. -/
def tr (w : ℕ) (x : ℝ) : ℝ :=
  if x ∈ Set.Ico (b 0) (b N) then ∑ i ∈ range N, (Set.Ico (b i) (b (i + 1))).indicator (poly w i) x
  else (if w = 0 then 1 else 0) * Real.log x

lemma poly_cont (w i : ℕ) : Continuous (poly w i) := by unfold poly ev; /-> ⊢ Continuous fun x => ∑ k ∈ range (deg i), (fun k => D w (off i + k)) k * ((x - c i) ^ k * ifac k) -/ fun_prop

lemma tr_meas (w : ℕ) : Measurable (tr w) :=
  Measurable.ite measurableSet_Ico
    (Finset.measurable_fun_sum _ fun i _ => (poly_cont w i).measurable.indicator measurableSet_Ico)
    (Real.measurable_log.const_mul _)

lemma poly_le {w i : ℕ} {x : ℝ} (h1 : b i ≤ x) (h2 : x ≤ b (i + 1)) : |poly w i x| ≤ peak w i := by
  simp only [poly, ev, peak]
  --> ⊢ |∑ x_1 ∈ range (deg i), D w (off i + x_1) * ((x - c i) ^ x_1 * ifac x_1)| ≤ ∑ k ∈ range (deg i), |D w (off i + k)| * (max (b (i + 1) - c i) (c i - b i) ^ k * ifac k)
  refine (abs_sum_le_sum_abs _ _).trans (sum_le_sum fun k _ => ?_)
  --> k : ℕ;  x✝ : k ∈ range (deg i)  ⊢ |D w (off i + k) * ((x - c i) ^ k * ifac k)| ≤ …
  have := ifac_pos k
  --> this : 0 < ifac k
  rw [abs_mul, abs_mul, abs_pow, abs_of_pos this]
  --> ⊢ |D w (off i + k)| * (|x - c i| ^ k * ifac k) ≤ …
  gcongr
  --> ⊢ |x - c i| ≤ max (b (i + 1) - c i) (c i - b i)
  rw [abs_eq_max_neg]; /-> ⊢ max (x - c i) (-(x - c i)) ≤ max (b (i + 1) - c i) (c i - b i) -/ exact max_le_max (by linarith) (by linarith)

section
variable (H : Good)
include H

lemma A_pos : 0 < A := by linarith [H.basic.1, H.basic.2.1, H.basic.2.2.1]

lemma tr_eq (w : ℕ) {i : ℕ} (hi : i < N) {x : ℝ} (h1 : b i ≤ x) (h2 : x < b (i + 1)) : tr w x = poly w i x := by
  rw [tr, if_pos ⟨(seq_mono H.bmono (Nat.zero_le i) hi.le).trans h1, h2.trans_le (seq_mono H.bmono hi le_rfl)⟩,
    sum_eq_single_of_mem i (mem_range.2 hi), Set.indicator_of_mem (Set.mem_Ico.2 ⟨h1, h2⟩)]
  --> ⊢ ∀ b ∈ range N, b ≠ i → (Set.Ico (Numerics.b b) (Numerics.b (b + 1))).indicator (poly w b) x = 0
  intro j hj hne
  --> j : ℕ;  hj : j ∈ range N;  hne : j ≠ i  ⊢ (Set.Ico (b j) (b (j + 1))).indicator (poly w j) x = 0
  apply Set.indicator_of_notMem
  --> ⊢ x ∉ Set.Ico (b j) (b (j + 1))
  rintro ⟨h3, h4⟩
  --> h3 : b j ≤ x;  h4 : x < b (j + 1)  ⊢ False
  rcases lt_or_gt_of_ne hne with h | h
  --> h : j < i
  · linarith [seq_mono H.bmono (show j + 1 ≤ i from h) hi.le]
  --> h : i < j
  · linarith [seq_mono H.bmono (show i + 1 ≤ j from h) (mem_range.1 hj).le]

lemma tr_le {w : ℕ} (hw : w < 2) {x : ℝ} (hx : x ∈ Set.Ico (b 0) (b N)) : |tr w x| ≤ top := by
  obtain ⟨i, hi, h1, h2⟩ := seq_find b hx.1 hx.2
  --> i : ℕ;  hi : i < N;  h1 : b i ≤ x;  h2 : x < b (i + 1)
  rw [tr_eq H w hi h1 h2]; /-> ⊢ |poly w i x| ≤ top -/ exact (poly_le h1 h2.le).trans (H.peak i hi w hw)

lemma mem_mesh {x : ℝ} (h : |x| < Y + A) : x ∈ Set.Ico (b 0) (b N) := by
  rw [H.bends.1, H.bends.2.2.2.2.2]; /-> ⊢ x ∈ Set.Ico (-(Y + A)) (Y + A) -/ exact ⟨(abs_lt.1 h).1.le, (abs_lt.1 h).2⟩

lemma top_nonneg : 0 ≤ top :=
  (abs_nonneg _).trans (tr_le H (w := 0) (by omega) (mem_mesh H (x := 0) (by rw [abs_zero]; /-> ⊢ 0 < Y + A -/ linarith [A_pos H, Y_pos])))

lemma sigma_near : Near (tr 1) 0 top := by
  refine ⟨tr_meas 1, fun x => ?_⟩
  --> x : ℝ  ⊢ |tr 1 x - 0| ≤ top
  rw [sub_zero]
  --> ⊢ |tr 1 x| ≤ top
  by_cases hx : x ∈ Set.Ico (b 0) (b N)
  --> hx : x ∈ Set.Ico (b 0) (b N)
  · exact tr_le H (by omega) hx
  --> hx : x ∉ Set.Ico (b 0) (b N)
  · rw [tr, if_neg hx]; /-> ⊢ |(if 1 = 0 then 1 else 0) * Real.log x| ≤ top -/ simpa using top_nonneg H

lemma sigma_int : Integrable (tr 1) :=
  ((intervalIntegrable_iff_integrableOn_Ico_of_le (seq_mono H.bmono (Nat.zero_le N) le_rfl)).1
    ((sigma_near H).li _ _)).integrable_of_forall_notMem_eq_zero fun x hx => by rw [tr, if_neg hx]; /-> ⊢ (if 1 = 0 then 1 else 0) * Real.log x = 0 -/ simp

lemma f_near : Near (fun x => tr 0 x - Real.log (x ^ 2 + 1) / 2) 0 (top + (Y + A) ^ 2 + 1) := by
  refine ⟨(tr_meas 0).sub (by fun_prop), fun x => ?_⟩
  --> x : ℝ  ⊢ |(fun x => tr 0 x - Real.log (x ^ 2 + 1) / 2) x - 0| ≤ top + (Y + A) ^ 2 + 1
  have h0 := top_nonneg H
  --> h0 : 0 ≤ top
  have h1 := sq_nonneg (Y + A)
  --> h1 : 0 ≤ (Y + A) ^ 2
  simp only [sub_zero]; rw [abs_le]
  --> ⊢ -(top + (Y + A) ^ 2 + 1) ≤ tr 0 x - Real.log (x ^ 2 + 1) / 2 ∧ tr 0 x - Real.log (x ^ 2 + 1) / 2 ≤ top + (Y + A) ^ 2 + 1
  by_cases hx : x ∈ Set.Ico (b 0) (b N)
  --> hx : x ∈ Set.Ico (b 0) (b N)
  · have h2 := abs_le.1 (tr_le H (w := 0) (by omega) hx)
    --> h2 : -top ≤ tr 0 x ∧ tr 0 x ≤ top
    rw [H.bends.1, H.bends.2.2.2.2.2] at hx
    --> hx : x ∈ Set.Ico (-(Y + A)) (Y + A)
    have h3 := sq_le_sq' hx.1 hx.2.le
    --> h3 : x ^ 2 ≤ (Y + A) ^ 2
    have h4 := Real.log_le_sub_one_of_pos (x := x ^ 2 + 1) (by positivity)
    --> h4 : Real.log (x ^ 2 + 1) ≤ x ^ 2 + 1 - 1
    have h5 := Real.log_nonneg (x := x ^ 2 + 1) (by linarith [sq_nonneg x])
    --> h5 : 0 ≤ Real.log (x ^ 2 + 1)
    constructor <;> linarith [h2.1, h2.2]
  --> hx : x ∉ Set.Ico (b 0) (b N)
  · rw [tr, if_neg hx, if_pos rfl]
    --> ⊢ -(top + (Y + A) ^ 2 + 1) ≤ 1 * Real.log x - Real.log (x ^ 2 + 1) / 2 ∧ 1 * Real.log x - Real.log (x ^ 2 + 1) / 2 ≤ top + (Y + A) ^ 2 + 1
    have h2 : 1 ≤ x ^ 2 := by
      rw [one_le_sq_iff_one_le_abs]
      --> ⊢ 1 ≤ |x|
      linarith [not_lt.1 (mt (mem_mesh H) hx), A_pos H, H.basic.2.2.2.1]
    have h3 := Real.log_le_log (x := x ^ 2) (y := x ^ 2 + 1) (by linarith) (by linarith)
    --> h3 : Real.log (x ^ 2) ≤ Real.log (x ^ 2 + 1)
    have h4 := Real.log_le_log (x := x ^ 2 + 1) (y := 2 * x ^ 2) (by linarith) (by linarith)
    --> h4 : Real.log (x ^ 2 + 1) ≤ Real.log (2 * x ^ 2)
    rw [Real.log_mul (by norm_num) (by linarith)] at h4
    --> h4 : Real.log (x ^ 2 + 1) ≤ Real.log 2 + Real.log (x ^ 2)
    rw [Real.log_pow] at h3 h4
    --> h3 : ↑2 * Real.log x ≤ Real.log (x ^ 2 + 1);  h4 : Real.log (x ^ 2 + 1) ≤ Real.log 2 + ↑2 * Real.log x
    have h5 := Real.log_le_sub_one_of_pos (x := 2) (by norm_num)
    --> h5 : Real.log 2 ≤ 2 - 1
    push_cast at h3 h4
    --> h3 : 2 * Real.log x ≤ Real.log (x ^ 2 + 1);  h4 : Real.log (x ^ 2 + 1) ≤ Real.log 2 + 2 * Real.log x
    constructor <;> linarith

lemma tr_li {w : ℕ} (hw : w < 2) : LI (tr w) := by
  interval_cases w
  --> hw : 0 < 2  ⊢ LI (tr 0)
  exacts [li_of_log (f_near H), (sigma_near H).li]

lemma int_piece (w : ℕ) {i : ℕ} (hi : i < N) {x : ℝ} (h1 : b i ≤ x) (h2 : x ≤ b (i + 1)) :
    ∫ y in b i..x, tr w y = prim w i x - Numerics.left w i := by
  rw [int_Ioo h1, setIntegral_congr_fun measurableSet_Ioo fun y hy => tr_eq H w hi hy.1.le (hy.2.trans_le h2),
    ← int_Ioo h1, Numerics.left]
  --> ⊢ ∫ (x : ℝ) in b i..x, poly w i x = prim w i x - prim w i (b i)
  refine intervalIntegral.integral_eq_sub_of_hasDerivAt (fun y _ => ?_) ((poly_cont w i).intervalIntegrable _ _)
  --> y : ℝ;  x✝ : y ∈ Set.uIcc (b i) x  ⊢ HasDerivAt (prim w i) (poly w i y) y
  rw [funext (prim_eq w i)]
  --> ⊢ HasDerivAt (fun x => pr (deg i) (fun k => D w (off i + k)) (x - c i)) (poly w i y) y
  exact (pr_deriv _ _ _).comp_sub_const y (c i)

omit H in
lemma cum_succ (w i : ℕ) : cum w (i + 1) = cum w i + mass w i := by
  simp only [cum]
  --> ⊢ up w (i + 1 - mid) - down w (mid - (i + 1)) = up w (i - mid) - down w (mid - i) + mass w i
  rcases lt_or_ge i mid with h | h
  --> h : i < mid
  · rw [show i + 1 - mid = i - mid by omega, down.eq_1 w (mid - i), if_neg (by omega),
      show mid - (mid - i) = i by omega, Nat.sub_sub]; /-> ⊢ up w (i - mid) - down w (mid - (i + 1)) = up w (i - mid) - (down w (mid - (i + 1)) + mass w i) + mass w i -/ ring
  --> h : mid ≤ i
  · rw [show mid - (i + 1) = mid - i by omega, up.eq_1 w (i + 1 - mid), if_neg (by omega),
      show i + 1 - mid - 1 = i - mid by omega, Nat.add_sub_cancel' h]; /-> ⊢ up w (i - mid) + mass w i - down w (mid - i) = up w (i - mid) - down w (mid - i) + mass w i -/ ring

lemma int_cum {w : ℕ} (hw : w < 2) {i : ℕ} (hi : i ≤ N) : ∫ y in b 0..b i, tr w y = cum w i - cum w 0 := by
  induction i with
  --> hi : 0 ≤ N  ⊢ ∫ (y : ℝ) in b 0..b 0, tr w y = cum w 0 - cum w 0
  | zero => simp
  | succ i ih =>
    --> ih : i ≤ N → ∫ (y : ℝ) in b 0..b i, tr w y = cum w i - cum w 0;  hi : i + 1 ≤ N
    --> ⊢ ∫ (y : ℝ) in b 0..b (i + 1), tr w y = cum w (i + 1) - cum w 0
    rw [← intervalIntegral.integral_add_adjacent_intervals (tr_li H hw _ (b i)) (tr_li H hw _ _), ih (by omega),
      int_piece H w hi (H.bmono i hi).le le_rfl, cum_succ, mass]; /-> ⊢ cum w i - cum w 0 + (prim w i (b (i + 1)) - left w i) = cum w i + (prim w i (b (i + 1)) - left w i) - cum w 0 -/ ring

lemma avg_tr {w i k : ℕ} (hw : w < 2) (hi : i < N) (hk : k < N) {u : ℝ} (h1 : b i ≤ a1 - u) (h2 : a1 - u ≤ b (i + 1))
    (h3 : b k ≤ a1 + W - u) (h4 : a1 + W - u ≤ b (k + 1)) :
    Avg a1 W (tr w) u = (gap w i k + (prim w k (a2 - u) - prim w i (a1 - u))) / W := by
  have l := fun p q r => intervalIntegral.integral_add_adjacent_intervals (tr_li H hw p q) (tr_li H hw q r)
  --> l : ∀ (p q r : ℝ), (∫ (x : ℝ) in p..q, tr w x) + ∫ (x : ℝ) in q..r, tr w x = ∫ (x : ℝ) in p..r, tr w x
  have : gap w i k = (cum w k - Numerics.left w k) - (cum w i - Numerics.left w i) := by
    rw [gap]; split_ifs with h
    --> h : i = k  ⊢ 0 = cum w k - left w k - (cum w i - left w i)
    · rw [h, sub_self]
    --> h : ¬i = k  ⊢ cum w k - left w k - (cum w i - left w i) = cum w k - left w k - (cum w i - left w i)
    · rfl
  rw [Avg, a2, this]; congr 1
  --> ⊢ ∫ (x : ℝ) in a1 - u..a1 + W - u, tr w x = cum w k - left w k - (cum w i - left w i) + (prim w k (a1 + W - u) - prim w i (a1 - u))
  linarith [l (b 0) (b i) (a1 - u), l (b 0) (b k) (a1 + W - u), l (b 0) (a1 - u) (a1 + W - u),
    int_cum H hw hi.le, int_cum H hw hk.le, int_piece H w hi h1 h2, int_piece H w hk h3 h4]

omit H in
def pt (k j : ℕ) : ℝ := pn k j / (pd k j * den)

lemma pt_le {k j l i : ℕ} (hj : j ≤ N) (hi : i ≤ N) (h : before k j l i = 0) : pt l i ≤ pt k j := by
  have hp : ∀ k, ∀ j ≤ N, 0 < pd k j := fun k j hj => by
    --> hj✝ : j✝ ≤ N;  h : before k✝ j✝ l i = 0  ⊢ 0 < pd k j
    rw [pd]; split_ifs
    --> h✝ : k = 0 ∨ k = 1 ∨ k = 3  ⊢ 0 < 1
    exacts [one_pos, abs_pos.2 (H.bne j (by omega))]
  simp only [pt, ← div_div]
  --> ⊢ pn l i / pd l i / den ≤ pn k j / pd k j / den
  refine div_le_div_of_nonneg_right ?_ den_pos.le
  --> ⊢ pn l i / pd l i ≤ pn k j / pd k j
  rw [div_le_div_iff₀ (hp _ _ hi) (hp _ _ hj)]
  --> ⊢ pn l i * pd k j ≤ pn k j * pd l i
  by_contra hc
  --> hc : ¬pn l i * pd k j ≤ pn k j * pd l i  ⊢ False
  rw [before, if_pos (not_le.1 hc)] at h; /-> h : 1 = 0 -/ omega

lemma pt_inv {j : ℕ} (hj : j ≤ N) : pt 2 j = (b j)⁻¹ := by
  have h0 := H.bne j (by omega)
  --> h0 : bn j ≠ 0
  have := den_pos
  --> this : 0 < den
  simp only [pt, pn, pd, b]; norm_num
  --> ⊢ (if 0 < bn j then den * den else -(den * den)) / (|bn j| * den) = den / bn j
  split_ifs with h
  --> h : 0 < bn j  ⊢ den * den / (|bn j| * den) = den / bn j
  · rw [abs_of_pos h]; /-> ⊢ den * den / (bn j * den) = den / bn j -/ field_simp
  --> h : ¬0 < bn j  ⊢ -(den * den) / (|bn j| * den) = den / bn j
  · rw [abs_of_nonpos (not_lt.1 h)]; /-> ⊢ -(den * den) / (-bn j * den) = den / bn j -/ field_simp

lemma in_cell {w s : ℕ} (hw : w < 2) (hs : s < M w) (hh : s ≠ hole w) {u : ℝ} (hu : u ∈ Set.Ioo (T w s) (T w (s + 1))) :
    u ≠ 0 ∧ resid w s u = Avg a1 W (tr w) u - tr w u⁻¹ / u ^ (2 * w) - (if w = 0 then Real.log u + g0 else 0) ∧
    (w = 0 → tr 1 u = poly 1 (idx w s 3) u ∧ |poly 1 (idx w s 3) u| ≤ peak 1 (idx w s 3)) := by
  obtain ⟨hp, h⟩ := (H.inside w hw s hs).resolve_left hh
  --> hp : 0 < bn (idx w s 2) * bn (idx w s 2 + 1)
  --> h : ∀ k < 4 - w, idx w s k < N ∧ before (corner w s % 4) (corner w s / 4) k (idx w s k + (1 - k / 3)) = 0 ∧ before k (idx w s k + k / 3) (corner w (s + 1) % 4) (corner w (s + 1) / 4) = 0
  have hd := den_pos
  --> hd : 0 < den
  have k : ∀ k < 4 - w, idx w s k < N ∧ pt k (idx w s k + (1 - k / 3)) < u ∧ u < pt k (idx w s k + k / 3) := by
    intro k hk
    --> k : ℕ;  hk : k < 4 - w
    obtain ⟨h1, h2, h3⟩ := h k hk
    --> h1 : idx w s k < N;  h2 : before (corner w s % 4) (corner w s / 4) k (idx w s k + (1 - k / 3)) = 0
    --> h3 : before k (idx w s k + k / 3) (corner w (s + 1) % 4) (corner w (s + 1) / 4) = 0
    exact ⟨h1, (pt_le H (H.corn w hw s (by omega)) (by omega) h2).trans_lt hu.1,
      hu.2.trans_le (pt_le H (by omega) (H.corn w hw (s + 1) (by omega)) h3)⟩
  have p0 : ∀ j, pt 0 j = a1 - b j := fun j => by simp [pt, pn, pd, a1, b, sub_div]
  have p1 : ∀ j, pt 1 j = a1 + W - b j := fun j => by simp [pt, pn, pd, a1, W, b, sub_div, add_div]
  have p3 : ∀ j, pt 3 j = b j := fun j => by simp [pt, pn, pd, b]
  obtain ⟨n0, l0, r0⟩ := k 0 (by omega)
  --> n0 : idx w s 0 < N;  l0 : pt 0 (idx w s 0 + (1 - 0 / 3)) < u;  r0 : u < pt 0 (idx w s 0 + 0 / 3)
  obtain ⟨n1, l1, r1⟩ := k 1 (by omega)
  --> n1 : idx w s 1 < N;  l1 : pt 1 (idx w s 1 + (1 - 1 / 3)) < u;  r1 : u < pt 1 (idx w s 1 + 1 / 3)
  obtain ⟨n2, l2, r2⟩ := k 2 (by omega)
  --> n2 : idx w s 2 < N;  l2 : pt 2 (idx w s 2 + (1 - 2 / 3)) < u;  r2 : u < pt 2 (idx w s 2 + 2 / 3)
  simp only [Nat.reduceDiv, Nat.zero_div, Nat.sub_zero, Nat.add_zero, p0, p1] at l0 r0 l1 r1 l2 r2
  --> l2 : pt 2 (idx w s 2 + 1) < u;  r2 : u < pt 2 (idx w s 2);  l0 : a1 - b (idx w s 0 + 1) < u
  --> r0 : u < a1 - b (idx w s 0);  l1 : a1 + W - b (idx w s 1 + 1) < u;  r1 : u < a1 + W - b (idx w s 1)
  rw [pt_inv H (by omega)] at l2 r2
  --> l2 : (b (idx w s 2 + 1))⁻¹ < u;  r2 : u < (b (idx w s 2))⁻¹
  obtain ⟨u0, v1, v2⟩ := inv_between (by rw [← mul_inv, b, b, div_mul_div_comm, mul_comm]; positivity) l2 r2
  --> u0 : u ≠ 0;  v1 : (b (idx w s 2))⁻¹⁻¹ < u⁻¹;  v2 : u⁻¹ < (b (idx w s 2 + 1))⁻¹⁻¹
  rw [inv_inv] at v1 v2
  --> v1 : b (idx w s 2) < u⁻¹;  v2 : u⁻¹ < b (idx w s 2 + 1)
  refine ⟨u0, ?_, fun h0 => ?_⟩
  --> ⊢ resid w s u = Avg a1 W (tr w) u - tr w u⁻¹ / u ^ (2 * w) - if w = 0 then Real.log u + g0 else 0
  · rw [resid, tr_eq H w n2 v1.le v2, avg_tr H hw n0 n1] <;> linarith
  --> h0 : w = 0  ⊢ tr 1 u = poly 1 (idx w s 3) u ∧ |poly 1 (idx w s 3) u| ≤ peak 1 (idx w s 3)
  · obtain ⟨n3, l3, r3⟩ := k 3 (by omega)
    --> n3 : idx w s 3 < N;  l3 : pt 3 (idx w s 3 + (1 - 3 / 3)) < u;  r3 : u < pt 3 (idx w s 3 + 3 / 3)
    simp only [Nat.reduceDiv, Nat.sub_self, Nat.add_zero, p3] at l3 r3
    --> l3 : b (idx w s 3) < u;  r3 : u < b (idx w s 3 + 1)
    exact ⟨tr_eq H 1 n3 l3.le r3, poly_le l3.le r3.le⟩

lemma cell_ok {w s : ℕ} (hw : w < 2) (hs : s < M w) (hh : s ≠ hole w) :
    (T w s + T w (s + 1)) / 2 ≠ 0 ∧ cell w s = result w s :=
  ⟨(in_cell H hw hs hh (by have := H.Tmono w hw s hs; constructor <;> linarith)).1, by rw [result, if_pos ⟨hs, hh⟩]⟩

/-! ### The tails -/

lemma tr_const (w : ℕ) {i : ℕ} (hi : i < N) (hd : deg i = 1) {x : ℝ} (h1 : b i ≤ x) (h2 : x < b (i + 1)) :
    tr w x = D w (off i) := by
  rw [tr_eq H w hi h1 h2, poly, hd]; /-> ⊢ ev 1 (fun k => D w (off i + k)) (x - c i) = D w (off i) -/ simp [ev, ifac]

lemma tr_small (w : ℕ) {x : ℝ} (h : |x| < 1 / Y) : tr w x = D w (off mid) := by
  refine tr_const H w (by have := H.basic.2.2.2.2.2; omega) H.const.2.1 ?_ ?_
  --> ⊢ b mid ≤ x
  · rw [H.bends.2.2.1, neg_div]; /-> ⊢ -(1 / Y) ≤ x -/ exact (abs_lt.1 h).1.le
  --> ⊢ x < b (mid + 1)
  · rw [H.bends.2.2.2.1]; /-> ⊢ x < 1 / Y -/ exact (abs_lt.1 h).2

lemma log_close {p q : ℝ} (hp : Y - A ≤ p) (hq : Y - A ≤ q) (h : |p - q| ≤ A) :
    |Real.log p - Real.log q| ≤ A / (Y - A) := by
  have hA := A_pos H
  --> hA : 0 < A
  have h0 : 0 < Y - A := by linarith [H.basic.2.2.2.1]
  have k : ∀ p q, Y - A ≤ p → Y - A ≤ q → p - q ≤ A → Real.log p - Real.log q ≤ A / (Y - A) := by
    intro p q hp hq h
    --> hp✝ : Y - A ≤ p✝;  hq✝ : Y - A ≤ q✝;  h✝ : |p✝ - q✝| ≤ A;  h : p - q ≤ A
    have p0 := h0.trans_le hp
    --> p0 : 0 < p
    have q0 := h0.trans_le hq
    --> q0 : 0 < q
    rw [← Real.log_div p0.ne' q0.ne']
    --> ⊢ Real.log (p / q) ≤ A / (Y - A)
    refine (Real.log_le_sub_one_of_pos (by positivity)).trans ?_
    --> ⊢ p / q - 1 ≤ A / (Y - A)
    rw [div_sub_one q0.ne']; /-> ⊢ (p - q) / q ≤ A / (Y - A) -/ exact div_le_div₀ hA.le h h0 hq
  rw [abs_sub_le_iff] at h ⊢
  --> h : p - q ≤ A ∧ q - p ≤ A
  --> ⊢ Real.log p - Real.log q ≤ A / (Y - A) ∧ Real.log q - Real.log p ≤ A / (Y - A)
  exact ⟨k p q hp hq h.1, k q p hq hp h.2⟩

lemma tr_large {x : ℝ} (h : Y - A < |x|) : tr 1 x = 0 ∧ |tr 0 x - Real.log x| ≤ ends := by
  have hA := A_pos H
  --> hA : 0 < A
  obtain ⟨-, -, -, hY, -, hN⟩ := H.basic
  --> hY : 2 * A + 2 ≤ Y;  hN : mid + 1 < N
  obtain ⟨b0, b1, -, -, b2, b3⟩ := H.bends
  --> b0 : b 0 = -(Y + A);  b1 : b 1 = A - Y;  b2 : b (N - 1) = Y - A;  b3 : b N = Y + A
  obtain ⟨d0, -, d1, z0, -, z1⟩ := H.const
  --> d0 : deg 0 = 1;  d1 : deg (N - 1) = 1;  z0 : D 1 (off 0) = 0;  z1 : D 1 (off (N - 1)) = 0
  by_cases hx : x ∈ Set.Ico (b 0) (b N)
  --> hx : x ∈ Set.Ico (b 0) (b N)
  · have hl : |Real.log Y - Real.log x| ≤ A / (Y - A) := by
      rw [← Real.log_abs x]
      --> ⊢ |Real.log Y - Real.log |x|| ≤ A / (Y - A)
      have : |x| ≤ Y + A := abs_le.2 ⟨by linarith [hx.1], by linarith [hx.2]⟩
      exact log_close H (by linarith) h.le (abs_le.2 ⟨by linarith, by linarith⟩)
    rcases lt_abs.1 h with h | h
    --> h : Y - A < x
    · have e := fun w => tr_const H w (i := N - 1) (x := x) (by omega) d1 (by linarith)
        (by rw [Nat.sub_add_cancel (by omega)]; /-> w : ℕ  ⊢ x < b N -/ exact hx.2)
      --> e : ∀ (w : ℕ), tr w x = D w (off (N - 1))
      rw [e, e]; /-> ⊢ D 1 (off (N - 1)) = 0 ∧ |D 0 (off (N - 1)) - Real.log x| ≤ ends -/ exact ⟨z1, (abs_sub_le _ (Real.log Y) _).trans (add_le_add (le_max_right _ _) hl)⟩
    --> h : Y - A < -x
    · have e := fun w => tr_const H w (i := 0) (x := x) (by omega) d0 hx.1 (by rw [Nat.zero_add]; /-> w : ℕ  ⊢ x < b 1 -/ linarith)
      --> e : ∀ (w : ℕ), tr w x = D w (off 0)
      rw [e, e]; /-> ⊢ D 1 (off 0) = 0 ∧ |D 0 (off 0) - Real.log x| ≤ ends -/ exact ⟨z0, (abs_sub_le _ (Real.log Y) _).trans (add_le_add (le_max_left _ _) hl)⟩
  --> hx : x ∉ Set.Ico (b 0) (b N)
  · have : 0 < Y - A := by linarith
    simp only [tr, if_neg hx, ends]; norm_num; /-> ⊢ 0 ≤ max |D 0 (off 0) - Real.log Y| |D 0 (off (N - 1)) - Real.log Y| + A / (Y - A) -/ positivity

omit H in
lemma inv_small {u : ℝ} (h : Y < |u|) : |u⁻¹| < 1 / Y := by
  rw [abs_inv, one_div]; /-> ⊢ |u|⁻¹ < Y⁻¹ -/ exact inv_strictAnti₀ Y_pos h

lemma inv_large {u : ℝ} (h0 : u ≠ 0) (h : |u| < 1 / Y) : Y - A < |u⁻¹| := by
  have := inv_strictAnti₀ (abs_pos.2 h0) h
  --> this : (1 / Y)⁻¹ < |u|⁻¹
  rw [one_div, inv_inv] at this; rw [abs_inv]; /-> this : Y < |u|⁻¹  ⊢ Y - A < |u|⁻¹ -/ linarith [A_pos H]

lemma window_large {u x : ℝ} (h1 : a1 - u ≤ x) (h2 : x ≤ a1 + W - u) : abs (|x| - |u|) ≤ A := by
  rw [← abs_neg u]
  --> ⊢ ||x| - |(-u)|| ≤ A
  exact (abs_abs_sub_abs_le_abs_sub _ _).trans (abs_le.2 ⟨by linarith [H.basic.2.1], by linarith [H.basic.2.2.1]⟩)

lemma fres_large {u : ℝ} (h : Y < |u|) : |fres a1 W g0 (tr 0) u| ≤ eps := by
  have h1 : |Avg a1 W (tr 0) u - Real.log u| ≤ ends + A / (Y - A) := by
    refine avg_near H.basic.1 (tr_li H (by omega)) u fun x h1 h2 => ?_
    --> x : ℝ;  h1 : a1 - u ≤ x;  h2 : x ≤ a1 + W - u  ⊢ |tr 0 x - Real.log u| ≤ ends + A / (Y - A)
    have h3 := window_large H h1 h2
    --> h3 : ||x| - |u|| ≤ A
    have h4 : Y - A < |x| := by linarith [(abs_le.1 h3).1]
    have h5 := log_close H h4.le (by linarith [A_pos H]) h3
    --> h5 : |Real.log |x| - Real.log |u|| ≤ A / (Y - A)
    rw [Real.log_abs, Real.log_abs] at h5
    --> h5 : |Real.log x - Real.log u| ≤ A / (Y - A)
    exact (abs_sub_le _ _ _).trans (add_le_add (tr_large H h4).2 h5)
  refine le_trans ?_ H.tails.1
  --> ⊢ |fres a1 W g0 (tr 0) u| ≤ outer
  rw [fres, tr_small H 0 (inv_small h), outer]
  --> ⊢ |Avg a1 W (tr 0) u - D 0 (off mid) - Real.log u - g0| ≤ ends + A / (Y - A) + |D 0 (off mid) + g0|
  refine le_trans (le_of_eq ?_) ((abs_sub _ (D 0 (off mid) + g0)).trans (add_le_add h1 le_rfl))
  --> ⊢ … = |Avg a1 W (tr 0) u - Real.log u - (D 0 (off mid) + g0)|
  congr 1; /-> ⊢ Avg a1 W (tr 0) u - D 0 (off mid) - Real.log u - g0 = Avg a1 W (tr 0) u - Real.log u - (D 0 (off mid) + g0) -/ ring

lemma fres_small {u : ℝ} (h0 : u ≠ 0) (h : |u| < 1 / Y) : |fres a1 W g0 (tr 0) u| ≤ eps := by
  obtain ⟨hW, ha, hb, hY, -⟩ := H.basic
  --> hW : 0 < W;  ha : -A < a1;  hb : a1 + W < A;  hY : 2 * A + 2 ≤ Y
  obtain ⟨n1, n2, k1, k2, k3, k4⟩ := H.js
  --> n1 : j1 < N;  n2 : j2 < N;  k1 : bn j1 ≤ an - den / Y;  k2 : an - den / Y ≤ bn (j1 + 1)
  --> k3 : bn j2 ≤ an + Wn - den / Y;  k4 : an + Wn - den / Y ≤ bn (j2 + 1)
  have hA := A_pos H
  --> hA : 0 < A
  have hd := den_pos
  --> hd : 0 < den
  have hy := Y_pos
  --> hy : 0 < Y
  have y1 : 1 / Y ≤ 1 := by rw [div_le_one hy]; /-> ⊢ 1 ≤ Y -/ linarith
  have q1 : a1 - 1 / Y = (an - den / Y) / den := by rw [a1]; /-> ⊢ an / den - 1 / Y = (an - den / Y) / den -/ field_simp
  have q2 : a1 + W - 1 / Y = (an + Wn - den / Y) / den := by rw [a1, W]; /-> ⊢ an / den + Wn / den - 1 / Y = (an + Wn - den / Y) / den -/ field_simp
  have e := avg_tr H (w := 0) (u := 1 / Y) (by omega) n1 n2 (by rw [q1, b]; gcongr) (by rw [q1, b]; /-> ⊢ (an - den / Y) / den ≤ bn (j1 + 1) / den -/ gcongr)
    (by rw [q2, b]; gcongr) (by rw [q2, b]; /-> ⊢ (an + Wn - den / Y) / den ≤ bn (j2 + 1) / den -/ gcongr)
  --> e : Avg a1 W (tr 0) (1 / Y) = (gap 0 j1 j2 + (prim 0 j2 (a2 - 1 / Y) - prim 0 j1 (a1 - 1 / Y))) / W
  have h1 := (tr_large H (inv_large H h0 h)).2
  --> h1 : |tr 0 u⁻¹ - Real.log u⁻¹| ≤ ends
  rw [Real.log_inv] at h1
  --> h1 : |tr 0 u⁻¹ - -Real.log u| ≤ ends
  obtain ⟨u1, u2⟩ := abs_lt.1 h
  --> u1 : -(1 / Y) < u;  u2 : u < 1 / Y
  have h2 : ∀ a, -A < a → a < A → |∫ x in (a - 1 / Y)..(a - u), tr 0 x| ≤ 2 / Y * top := fun a a1 a2 => by
    --> a : ℝ;  a1 : -A < a;  a2 : a < A  ⊢ |∫ (x : ℝ) in a - 1 / Y..a - u, tr 0 x| ≤ 2 / Y * top
    refine (int_bound (by linarith) fun x hx => tr_le H (by omega) (mem_mesh H (abs_lt.2
      ⟨by linarith [hx.1], by linarith [hx.2]⟩))).trans (mul_le_mul_of_nonneg_right ?_ (top_nonneg H))
    --> ⊢ a - u - (a - 1 / Y) ≤ 2 / Y
    rw [div_eq_mul_one_div 2]; /-> ⊢ a - u - (a - 1 / Y) ≤ 2 * (1 / Y) -/ linarith
  have h3 : |Avg a1 W (tr 0) u - Avg a1 W (tr 0) (1 / Y)| ≤ 2 * top * (2 / Y) / W := by
    have l := fun p q r => intervalIntegral.integral_add_adjacent_intervals
      (tr_li H (w := 0) (by omega) p q) (tr_li H (by omega) q r)
    --> l : ∀ (p q r : ℝ), (∫ (x : ℝ) in p..q, tr 0 x) + ∫ (x : ℝ) in q..r, tr 0 x = ∫ (x : ℝ) in p..r, tr 0 x
    have s1 := abs_le.1 (h2 a1 ha (by linarith))
    --> s1 : -(2 / Y * top) ≤ ∫ (x : ℝ) in a1 - 1 / Y..a1 - u, tr 0 x ∧ ∫ (x : ℝ) in a1 - 1 / Y..a1 - u, tr 0 x ≤ 2 / Y * top
    have s2 := abs_le.1 (h2 (a1 + W) (by linarith) hb)
    --> s2 : -(2 / Y * top) ≤ ∫ (x : ℝ) in a1 + W - 1 / Y..a1 + W - u, tr 0 x ∧ ∫ (x : ℝ) in a1 + W - 1 / Y..a1 + W - u, tr 0 x ≤ 2 / Y * top
    have l1 := l (a1 - 1 / Y) (a1 - u) (a1 + W - u)
    --> l1 : (∫ (x : ℝ) in a1 - 1 / Y..a1 - u, tr 0 x) + ∫ (x : ℝ) in a1 - u..a1 + W - u, tr 0 x = ∫ (x : ℝ) in a1 - 1 / Y..a1 + W - u, tr 0 x
    have l2 := l (a1 - 1 / Y) (a1 + W - 1 / Y) (a1 + W - u)
    --> l2 : (∫ (x : ℝ) in a1 - 1 / Y..a1 + W - 1 / Y, tr 0 x) + ∫ (x : ℝ) in a1 + W - 1 / Y..a1 + W - u, tr 0 x = ∫ (x : ℝ) in a1 - 1 / Y..a1 + W - u, tr 0 x
    rw [Avg, Avg, ← sub_div, abs_div, abs_of_pos hW]
    --> ⊢ |(∫ (x : ℝ) in a1 - u..a1 + W - u, tr 0 x) - ∫ (x : ℝ) in a1 - 1 / Y..a1 + W - 1 / Y, tr 0 x| / W ≤ 2 * top * (2 / Y) / W
    exact div_le_div_of_nonneg_right (abs_le.2 ⟨by linarith [s1.2, s2.1], by linarith [s1.1, s2.2]⟩) hW.le
  refine le_trans ?_ H.tails.2
  --> ⊢ |fres a1 W g0 (tr 0) u| ≤ Numerics.inner
  rw [Numerics.inner, ← e, fres]
  --> ⊢ |Avg a1 W (tr 0) u - tr 0 u⁻¹ - Real.log u - g0| ≤ ends + |Avg a1 W (tr 0) (1 / Y) - g0| + 2 * top * (2 / Y) / W
  have h4 := abs_le.1 (le_refl |Avg a1 W (tr 0) (1 / Y) - g0|)
  --> h4 : -|Avg a1 W (tr 0) (1 / Y) - g0| ≤ Avg a1 W (tr 0) (1 / Y) - g0 ∧ Avg a1 W (tr 0) (1 / Y) - g0 ≤ |Avg a1 W (tr 0) (1 / Y) - g0|
  rw [abs_le] at h1 h3 ⊢
  --> h1 : -ends ≤ tr 0 u⁻¹ - -Real.log u ∧ tr 0 u⁻¹ - -Real.log u ≤ ends
  --> h3 : -(2 * top * (2 / Y) / W) ≤ … ∧ Avg a1 W (tr 0) u - Avg a1 W (tr 0) (1 / Y) ≤ 2 * top * (2 / Y) / W
  --> ⊢ -(… + 2 * top * (2 / Y) / W) ≤ Avg a1 W (tr 0) u - tr 0 u⁻¹ - Real.log u - g0 ∧ Avg a1 W (tr 0) u - tr 0 u⁻¹ - Real.log u - g0 ≤ ends + |Avg a1 W (tr 0) (1 / Y) - g0| + 2 * top * (2 / Y) / W
  constructor <;> linarith [h1.1, h1.2, h3.1, h3.2, h4.1, h4.2]

lemma in_hole {w : ℕ} (hw : w < 2) {u : ℝ} (hu : u ∈ Set.Ioo (T w (hole w)) (T w (hole w + 1))) : |u| < 1 / Y := by
  obtain ⟨-, -, h1, h2, -⟩ := H.Tends w hw
  --> h1 : T w (hole w) = -1 / Y;  h2 : T w (hole w + 1) = 1 / Y
  rw [h1, h2, neg_div] at hu; /-> hu : u ∈ Set.Ioo (-(1 / Y)) (1 / Y) -/ exact abs_lt.2 hu

lemma fres_cell {s : ℕ} (hs : s < M 0) (hh : s ≠ hole 0) {u : ℝ} (hu : u ∈ Set.Ioo (T 0 s) (T 0 (s + 1))) :
    fres a1 W g0 (tr 0) u = resid 0 s u := by
  rw [(in_cell H (by omega) hs hh hu).2.1, fres, if_pos rfl]; /-> ⊢ Avg a1 W (tr 0) u - tr 0 u⁻¹ - Real.log u - g0 = Avg a1 W (tr 0) u - tr 0 u⁻¹ / u ^ (2 * 0) - (Real.log u + g0) -/ ring

lemma fres_le (u : ℝ) (hu : u ∉ insert 0 (Set.range (T 0))) : |fres a1 W g0 (tr 0) u| ≤ eps := by
  simp only [Set.mem_insert_iff, Set.mem_range, not_or, not_exists] at hu
  --> hu : ¬u = 0 ∧ ∀ (x : ℕ), ¬T 0 x = u
  rcases lt_or_ge Y |u| with h | h
  --> h : Y < |u|
  · exact fres_large H h
  --> h : |u| ≤ Y
  have hw : 0 < 2 := by omega
  obtain ⟨-, t0, -, -, t1⟩ := H.Tends 0 hw
  --> t0 : T 0 0 = -Y;  t1 : T 0 (M 0) = Y
  obtain ⟨s, hs, h1, h2⟩ := seq_find (T 0) (n := M 0) (x := u) (t0 ▸ (abs_le.1 h).1)
    (lt_of_le_of_ne (t1 ▸ (abs_le.1 h).2) (Ne.symm (hu.2 _)))
  --> s : ℕ;  hs : s < M 0;  h1 : T 0 s ≤ u;  h2 : u < T 0 (s + 1)
  have hm : u ∈ Set.Ioo (T 0 s) (T 0 (s + 1)) := ⟨lt_of_le_of_ne h1 (hu.2 s), h2⟩
  by_cases hh : s = hole 0
  --> hh : s = hole 0
  · exact fres_small H hu.1 (in_hole H hw (hh ▸ hm))
  --> hh : ¬s = hole 0
  obtain ⟨B, b1, -, b2⟩ := cell_spec hw (H.Tmono 0 hw s hs) (cell_ok H hw hs hh).1 _ (H.res 0 hw s hs) (cell_ok H hw hs hh).2
  --> B : ℝ;  b1 : ∀ u ∈ Set.Ioo (T 0 s) (T 0 (s + 1)), |resid 0 s u| ≤ B
  --> b2 : 0 = 0 → B ≤ eps ∧ ∃ P ρ, Continuous P ∧ (∀ u ∈ Set.Ioo (T 0 s) (T 0 (s + 1)), |resid 0 s u - P u| ≤ ρ) ∧ (T 0 (s + 1) - T 0 s) * (peak 1 (idx 0 s 3) * ρ) ≤ eps2 ∧ result 0 s = ∫ (u : ℝ) in T 0 s..T 0 (s + 1), poly 1 (idx 0 s 3) u * P u
  rw [fres_cell H hs hh hm]; /-> ⊢ |resid 0 s u| ≤ eps -/ exact (b1 u hm).trans (b2 rfl).1

/-! ### The integrals -/

lemma int_cells {w : ℕ} (hw : w < 2) {g : ℝ → ℝ} (hg : Integrable g) (h0 : ∀ u, Y < |u| → g u = 0) :
    ∫ u, g u = ∑ s ∈ range (M w), ∫ u in T w s..T w (s + 1), g u := by
  obtain ⟨-, t0, -, -, t1⟩ := H.Tends w hw
  --> t0 : T w 0 = -Y;  t1 : T w (M w) = Y
  rw [intervalIntegral.sum_integral_adjacent_intervals fun _ _ => hg.intervalIntegrable, t0, t1,
    intervalIntegral.integral_of_le (by linarith [Y_pos]), ← integral_Icc_eq_integral_Ioc,
    setIntegral_eq_integral_of_forall_compl_eq_zero]
  --> ⊢ ∀ x ∉ Set.Icc (-Y) Y, g x = 0
  exact fun u hu => h0 u (not_le.1 fun h => hu (abs_le.1 h))

lemma sres_le : ∫ x, |sres a1 W (tr 1) x| ≤ delta := by
  have hw : 1 < 2 := by omega
  have hW := H.basic.1
  --> hW : 0 < W
  obtain ⟨hm, -, t0, t1, -⟩ := H.Tends 1 hw
  --> hm : hole 1 < M 1;  t0 : T 1 (hole 1) = -1 / Y;  t1 : T 1 (hole 1 + 1) = 1 / Y
  rw [int_cells H hw (sres_int hW (sigma_int H)).abs]
  --> ⊢ ∑ s ∈ range (M 1), ∫ (u : ℝ) in T 1 s..T 1 (s + 1), |sres a1 W (tr 1) u| ≤ delta
  · have : delta = ∑ s ∈ range (M 1), (result 1 s + if s = hole 1 then 2 / Y * top else 0) := by
      rw [sum_add_distrib, sum_ite_eq', if_pos (mem_range.2 hm), delta]
    rw [this]
    --> ⊢ … ≤ ∑ s ∈ range (M 1), (result 1 s + if s = hole 1 then 2 / Y * top else 0)
    refine sum_le_sum fun s hs => (le_abs_self _).trans ?_
    --> s : ℕ;  hs : s ∈ range (M 1)
    --> ⊢ |∫ (u : ℝ) in T 1 s..T 1 (s + 1), |sres a1 W (tr 1) u|| ≤ result 1 s + if s = hole 1 then 2 / Y * top else 0
    have hs := mem_range.1 hs
    --> hs : s < M 1
    have ht := H.Tmono 1 hw s hs
    --> ht : T 1 s < T 1 (s + 1)
    by_cases hh : s = hole 1
    --> hh : s = hole 1
    · rw [if_pos hh, result, if_neg fun h => h.2 hh]
      --> ⊢ |∫ (u : ℝ) in T 1 s..T 1 (s + 1), |sres a1 W (tr 1) u|| ≤ 0 + 2 / Y * top
      refine (int_bound ht.le (B := top) fun u hu => ?_).trans (le_of_eq (by rw [hh, t0, t1]; /-> ⊢ (1 / Y - -1 / Y) * top = 0 + 2 / Y * top -/ ring))
      --> u : ℝ;  hu : u ∈ Set.Ioo (T 1 s) (T 1 (s + 1))  ⊢ |(|sres a1 W (tr 1) u|)| ≤ top
      have : tr 1 u⁻¹ / u ^ 2 = 0 := by
        by_cases h0 : u = 0
        --> h0 : u = 0
        · simp [h0]
        --> h0 : ¬u = 0
        · rw [(tr_large H (inv_large H h0 (in_hole H hw (hh ▸ hu)))).1, zero_div]
      rw [abs_abs, sres, this]
      --> ⊢ |Avg a1 W (tr 1) u - 0| ≤ top
      exact avg_near hW (tr_li H hw) u fun x _ _ => (sigma_near H).2 x
    --> hh : ¬s = hole 1
    · obtain ⟨B, b1, b2, -⟩ := cell_spec hw ht (cell_ok H hw hs hh).1 _ (H.res 1 hw s hs) (cell_ok H hw hs hh).2
      --> B : ℝ;  b1 : ∀ u ∈ Set.Ioo (T 1 s) (T 1 (s + 1)), |resid 1 s u| ≤ B
      --> b2 : 1 = 1 → result 1 s = (T 1 (s + 1) - T 1 s) * B
      rw [if_neg hh, add_zero, b2 rfl]
      --> ⊢ |∫ (u : ℝ) in T 1 s..T 1 (s + 1), |sres a1 W (tr 1) u|| ≤ (T 1 (s + 1) - T 1 s) * B
      refine int_bound ht.le fun u hu => ?_
      --> u : ℝ;  hu : u ∈ Set.Ioo (T 1 s) (T 1 (s + 1))  ⊢ |(|sres a1 W (tr 1) u|)| ≤ B
      have := b1 u hu
      --> this : |resid 1 s u| ≤ B
      rw [(in_cell H hw hs hh hu).2.1] at this
      --> this : |Avg a1 W (tr 1) u - tr 1 u⁻¹ / u ^ (2 * 1) - if 1 = 0 then Real.log u + g0 else 0| ≤ B
      simpa [sres] using this
  --> ⊢ ∀ (u : ℝ), Y < |u| → |sres a1 W (tr 1) u| = 0
  · intro u h
    --> u : ℝ;  h : Y < |u|
    have : |Avg a1 W (tr 1) u - 0| ≤ 0 := avg_near hW (tr_li H hw) u fun x h1 h2 => by
      --> x : ℝ;  h1 : a1 - u ≤ x;  h2 : x ≤ a1 + W - u  ⊢ |tr 1 x - 0| ≤ 0
      rw [(tr_large H (x := x) (by linarith [(abs_le.1 (window_large H h1 h2)).1])).1]; /-> ⊢ |0 - 0| ≤ 0 -/ simp
    rw [sres, tr_small H 1 (inv_small h), H.const.2.2.2.2.1, zero_div]
    --> ⊢ |Avg a1 W (tr 1) u - 0| = 0
    exact le_antisymm this (abs_nonneg _)

lemma pair_le : |(∫ x, tr 1 x * fres a1 W g0 (tr 0) x) - pairing| ≤ M 0 * eps2 := by
  have hw : 0 < 2 := by omega
  have hi : Integrable fun x => tr 1 x * fres a1 W g0 (tr 0) x := by
    have h1 := (avg_cont (a := a1) (W := W) (tr_li H hw)).measurable
    --> h1 : Measurable (Avg a1 W (tr 0))
    have h2 := tr_meas 0
    --> h2 : Measurable (tr 0)
    refine (sigma_int H).mul_bdd (c := eps) (Measurable.aestronglyMeasurable (by unfold fres; fun_prop)) ?_
    --> ⊢ ∀ᵐ (x : ℝ), ‖fres a1 W g0 (tr 0) x‖ ≤ eps
    filter_upwards [((Set.countable_range (T 0)).insert 0).ae_notMem volume] with u hu using fres_le H u hu
  rw [int_cells H hw hi fun u h => by rw [(tr_large H (x := u) (by linarith [A_pos H])).1, zero_mul],
    pairing, ← sum_sub_distrib]
  --> ⊢ |∑ x ∈ range (M 0), ((∫ (u : ℝ) in T 0 x..T 0 (x + 1), tr 1 u * fres a1 W g0 (tr 0) u) - result 0 x)| ≤ ↑(M 0) * eps2
  refine (abs_sum_le_sum_abs _ _).trans ((sum_le_card_nsmul _ _ eps2 fun s hs => ?_).trans (by simp))
  --> s : ℕ;  hs : s ∈ range (M 0)
  --> ⊢ |(∫ (u : ℝ) in T 0 s..T 0 (s + 1), tr 1 u * fres a1 W g0 (tr 0) u) - result 0 s| ≤ eps2
  have hs := mem_range.1 hs
  --> hs : s < M 0
  have ht := H.Tmono 0 hw s hs
  --> ht : T 0 s < T 0 (s + 1)
  by_cases hh : s = hole 0
  --> hh : s = hole 0
  · rw [result, if_neg fun h => h.2 hh, sub_zero]
    --> ⊢ |∫ (u : ℝ) in T 0 s..T 0 (s + 1), tr 1 u * fres a1 W g0 (tr 0) u| ≤ eps2
    refine (int_bound ht.le (B := 0) fun u hu => ?_).trans (by rw [mul_zero, eps2]; /-> ⊢ 0 ≤ 92121e-213 -/ positivity)
    --> u : ℝ;  hu : u ∈ Set.Ioo (T 0 s) (T 0 (s + 1))  ⊢ |tr 1 u * fres a1 W g0 (tr 0) u| ≤ 0
    rw [tr_small H 1 (in_hole H hw (hh ▸ hu)), H.const.2.2.2.2.1]; /-> ⊢ |0 * fres a1 W g0 (tr 0) u| ≤ 0 -/ simp
  --> hh : ¬s = hole 0
  obtain ⟨B, -, -, b2⟩ := cell_spec hw ht (cell_ok H hw hs hh).1 _ (H.res 0 hw s hs) (cell_ok H hw hs hh).2
  --> B : ℝ
  --> b2 : 0 = 0 → B ≤ eps ∧ ∃ P ρ, Continuous P ∧ (∀ u ∈ Set.Ioo (T 0 s) (T 0 (s + 1)), |resid 0 s u - P u| ≤ ρ) ∧ (T 0 (s + 1) - T 0 s) * (peak 1 (idx 0 s 3) * ρ) ≤ eps2 ∧ result 0 s = ∫ (u : ℝ) in T 0 s..T 0 (s + 1), poly 1 (idx 0 s 3) u * P u
  obtain ⟨-, P, ρ, hP, h1, h2, h3⟩ := b2 rfl
  --> P : ℝ → ℝ;  ρ : ℝ;  hP : Continuous P
  --> h1 : ∀ u ∈ Set.Ioo (T 0 s) (T 0 (s + 1)), |resid 0 s u - P u| ≤ ρ
  --> h2 : (T 0 (s + 1) - T 0 s) * (peak 1 (idx 0 s 3) * ρ) ≤ eps2
  --> h3 : result 0 s = ∫ (u : ℝ) in T 0 s..T 0 (s + 1), poly 1 (idx 0 s 3) u * P u
  rw [h3, ← intervalIntegral.integral_sub hi.intervalIntegrable
    (Continuous.intervalIntegrable (u := fun u => poly 1 (idx 0 s 3) u * P u) ((poly_cont _ _).mul hP) _ _)]
  --> ⊢ |∫ (x : ℝ) in T 0 s..T 0 (s + 1), tr 1 x * fres a1 W g0 (tr 0) x - poly 1 (idx 0 s 3) x * P x| ≤ eps2
  refine (int_bound ht.le fun u hu => ?_).trans h2
  --> u : ℝ;  hu : u ∈ Set.Ioo (T 0 s) (T 0 (s + 1))
  --> ⊢ |tr 1 u * fres a1 W g0 (tr 0) u - poly 1 (idx 0 s 3) u * P u| ≤ peak 1 (idx 0 s 3) * ρ
  obtain ⟨e1, e2⟩ := (in_cell H hw hs hh hu).2.2 rfl
  --> e1 : tr 1 u = poly 1 (idx 0 s 3) u;  e2 : |poly 1 (idx 0 s 3) u| ≤ peak 1 (idx 0 s 3)
  rw [e1, fres_cell H hs hh hu, ← mul_sub, abs_mul]
  --> ⊢ |poly 1 (idx 0 s 3) u| * |resid 0 s u - P u| ≤ peak 1 (idx 0 s 3) * ρ
  exact mul_le_mul e2 (h1 u hu) (abs_nonneg _) ((abs_nonneg _).trans e2)

lemma norm_eq : ∫ x, tr 1 x = Numerics.norm := by
  rw [Numerics.norm, ← int_cum H (by omega) le_rfl, int_Ioo (seq_mono H.bmono (Nat.zero_le N) le_rfl),
    ← integral_Ico_eq_integral_Ioo, setIntegral_eq_integral_of_forall_compl_eq_zero]
  --> ⊢ ∀ x ∉ Set.Ico (b 0) (b N), tr 1 x = 0
  intro x hx; rw [tr, if_neg hx]; /-> x : ℝ;  hx : x ∉ Set.Ico (b 0) (b N)  ⊢ (if 1 = 0 then 1 else 0) * Real.log x = 0 -/ simp

/-! ## Part 4. Doeblin's condition -/

omit H in
lemma visit_eq (j t i : ℕ) : visit j t i = (grid (i + 1) - grid i) / W * (if j = 0 then
    ((if Numerics.«first» i ≤ tedge t ∧ tedge (t + 1) ≤ Numerics.«first» i + Numerics.length i then 1 else 0 : ℕ) : ℝ)
    else ∑ l ∈ range (Numerics.length i), visit (j - 1) t (Numerics.«first» i + l)) := by
  have : ∀ j p n, ∑ l ∈ range n, visit j t (p + l) = running j t (p + n) - running j t p :=
    fun j p n => sum_range_sub (fun l => running j t (p + l)) n
  rw [this, visit, running.eq_1 j t (i + 1), if_neg (Nat.succ_ne_zero i), Nat.add_sub_cancel, add_sub_cancel_left]

lemma minorize {g : ℝ → ℝ} {c e : ℝ} (hg : Near g c e) (h0 : ∀ x, 0 ≤ g x) (u : ℝ) :
    ∑ t ∈ range targets, beta t * (∫ x in grid (tedge t)..grid (tedge (t + 1)), g x⁻¹) ≤ (Pop a1 W)^[steps + 3] g u := by
  obtain ⟨hW, ha, hb, -⟩ := H.basic
  --> hW : 0 < W;  ha : -A < a1;  hb : a1 + W < A
  obtain ⟨ht, z0, z1⟩ := H.target
  --> ht : ∀ t < targets, tedge t < tedge (t + 1) ∧ tedge (t + 1) ≤ K;  z0 : ugrid 0 ≤ -(A + 1)
  --> z1 : A + 1 < ugrid L
  have gm := @seq_mono grid K fun i hi => (H.xcell i hi).1
  --> gm : ∀ {i j : ℕ}, i ≤ j → j ≤ K → grid i ≤ grid j
  let I : ℕ → ℝ := fun t => ∫ x in grid (tedge t)..grid (tedge (t + 1)), g x⁻¹
  let V : ℕ → ℕ → ℝ := fun j i => ∑ t ∈ range targets, visit j t i * I t
  have pos : ∀ p q, p ≤ q → q ≤ K → 0 ≤ ∫ x in grid p..grid q, g x⁻¹ := fun p q h1 h2 =>
    intervalIntegral.integral_nonneg (gm h1 h2) fun _ _ => h0 _
  have base : ∀ p q, p ≤ q → q ≤ K → ∀ n ≤ targets,
      ∑ t ∈ range n, ((if p ≤ tedge t ∧ tedge (t + 1) ≤ q then 1 else 0 : ℕ) : ℝ) * I t ≤
      ∫ x in grid p..grid (min (max (tedge n) p) q), g x⁻¹ := by
    intro p q hp hq n hn
    --> p q : ℕ;  hp : p ≤ q;  hq : q ≤ K;  n : ℕ;  hn : n ≤ targets
    induction n with
    --> hn : 0 ≤ targets  ⊢ ∑ t ∈ range 0, … ≤ ∫ (x : ℝ) in grid p..grid (min (max (tedge 0) p) q), g x⁻¹
    | zero => exact pos _ _ (by omega) (by omega)
    | succ n ih =>
      --> ih : n ≤ targets → ∑ t ∈ range n, ↑(if p ≤ tedge t ∧ tedge (t + 1) ≤ q then 1 else 0) * I t ≤ ∫ (x : ℝ) in grid p..grid (min (max (tedge n) p) q), g x⁻¹
      --> hn : n + 1 ≤ targets
      --> ⊢ ∑ t ∈ range (n + 1), … ≤ ∫ (x : ℝ) in grid p..grid (min (max (tedge (n + 1)) p) q), g x⁻¹
      have := ht n hn
      --> this : tedge n < tedge (n + 1) ∧ tedge (n + 1) ≤ K
      rw [sum_range_succ, ← intervalIntegral.integral_add_adjacent_intervals
        (hg.inv.li _ (grid (min (max (tedge n) p) q))) (hg.inv.li _ _)]
      --> ⊢ ∑ x ∈ range n, ↑(if p ≤ tedge x ∧ tedge (x + 1) ≤ q then 1 else 0) * I x + ↑(if p ≤ tedge n ∧ tedge (n + 1) ≤ q then 1 else 0) * I n ≤ (∫ (x : ℝ) in grid p..grid (min (max (tedge n) p) q), g x⁻¹) + ∫ (x : ℝ) in grid (min (max (tedge n) p) q)..…, g x⁻¹
      refine add_le_add (ih (by omega)) ?_
      --> ⊢ ↑(if p ≤ tedge n ∧ tedge (n + 1) ≤ q then 1 else 0) * I n ≤ ∫ (x : ℝ) in grid (min (max (tedge n) p) q)..grid (min (max (tedge (n + 1)) p) q), g x⁻¹
      split_ifs with h
      --> h : p ≤ tedge n ∧ tedge (n + 1) ≤ q
      --> ⊢ ↑1 * I n ≤ ∫ (x : ℝ) in grid (min (max (tedge n) p) q)..grid (min (max (tedge (n + 1)) p) q), g x⁻¹
      · rw [Nat.cast_one, one_mul, show min (max (tedge n) p) q = tedge n by omega,
          show min (max (tedge (n + 1)) p) q = tedge (n + 1) by omega]
      --> h : ¬(p ≤ tedge n ∧ tedge (n + 1) ≤ q)
      --> ⊢ ↑0 * I n ≤ ∫ (x : ℝ) in grid (min (max (tedge n) p) q)..grid (min (max (tedge (n + 1)) p) q), g x⁻¹
      · rw [Nat.cast_zero, zero_mul]; /-> ⊢ 0 ≤ ∫ (x : ℝ) in grid (min (max (tedge n) p) q)..grid (min (max (tedge (n + 1)) p) q), g x⁻¹ -/ exact pos _ _ (by omega) (by omega)
  have li := fun j => (hg.iter a1 hW j).inv.li
  --> li : ∀ (j : ℕ), LI fun x => (Pop a1 W)^[j] g x⁻¹
  have low : ∀ j p q v, p ≤ q → (∀ x ∈ Set.Ioo p q, v ≤ (Pop a1 W)^[j] g x⁻¹) →
      (q - p) * v ≤ ∫ x in p..q, (Pop a1 W)^[j] g x⁻¹ := fun j p q v h1 h2 => by
    --> j : ℕ;  p q v : ℝ;  h1 : p ≤ q;  h2 : ∀ x ∈ Set.Ioo p q, v ≤ (Pop a1 W)^[j] g x⁻¹
    --> ⊢ (q - p) * v ≤ ∫ (x : ℝ) in p..q, (Pop a1 W)^[j] g x⁻¹
    simpa using intervalIntegral.integral_mono_on_of_le_Ioo h1 intervalIntegrable_const (li j p q) h2
  have low' : ∀ j u v, (∀ x ∈ Set.Ioo (a1 - u) (a1 + W - u), v ≤ (Pop a1 W)^[j] g x⁻¹) →
      v ≤ (Pop a1 W)^[j + 1] g u := fun j u v h => by
    --> j : ℕ;  v : ℝ;  h : ∀ x ∈ Set.Ioo (a1 - u) (a1 + W - u), v ≤ (Pop a1 W)^[j] g x⁻¹
    --> ⊢ v ≤ (Pop a1 W)^[j + 1] g u
    rw [Function.iterate_succ_apply', Pop, Avg, le_div_iff₀ hW]
    --> ⊢ v * W ≤ ∫ (x : ℝ) in a1 - u..a1 + W - u, (Pop a1 W)^[j] g x⁻¹
    exact le_trans (le_of_eq (by ring)) (low j _ _ v (by linarith) h)
  have nn : ∀ j x, 0 ≤ (Pop a1 W)^[j] g x := fun j => by
    --> j : ℕ  ⊢ ∀ (x : ℝ), 0 ≤ (Pop a1 W)^[j] g x
    induction j with
    --> ⊢ ∀ (x : ℝ), 0 ≤ (Pop a1 W)^[0] g x
    | zero => exact h0
    --> ih : ∀ (x : ℝ), 0 ≤ (Pop a1 W)^[j] g x  ⊢ ∀ (x : ℝ), 0 ≤ (Pop a1 W)^[j + 1] g x
    | succ j ih => exact fun x => low' j x 0 fun _ _ => ih _
  have win : ∀ j u p q, a1 - u ≤ p → p ≤ q → q ≤ a1 + W - u →
      (∫ x in p..q, (Pop a1 W)^[j] g x⁻¹) / W ≤ (Pop a1 W)^[j + 1] g u := fun j u p q h1 h2 h3 => by
    --> j : ℕ;  p q : ℝ;  h1 : a1 - u ≤ p;  h2 : p ≤ q;  h3 : q ≤ a1 + W - u
    --> ⊢ (∫ (x : ℝ) in p..q, (Pop a1 W)^[j] g x⁻¹) / W ≤ (Pop a1 W)^[j + 1] g u
    rw [Function.iterate_succ_apply', Pop, Avg]
    --> ⊢ (∫ (x : ℝ) in p..q, (Pop a1 W)^[j] g x⁻¹) / W ≤ (∫ (x : ℝ) in a1 - u..a1 + W - u, (Pop a1 W)^[j] g x⁻¹) / W
    exact div_le_div_of_nonneg_right
      (intervalIntegral.integral_mono_interval h1 h2 h3 (ae_of_all _ fun _ => nn j _) (li j _ _)) hW.le
  have spread : ∀ j, (∀ i < K, V j i ≤ ∫ x in grid i..grid (i + 1), (Pop a1 W)^[j + 1] g x⁻¹) →
      ∀ u p n, p + n ≤ K → a1 - u ≤ grid p → grid (p + n) ≤ a1 + W - u →
      (∑ t ∈ range targets, (∑ l ∈ range n, visit j t (p + l)) * I t) / W ≤ (Pop a1 W)^[j + 2] g u :=
    fun j h u p n hn h1 h2 => by
    --> j : ℕ;  h : ∀ i < K, V j i ≤ ∫ (x : ℝ) in grid i..grid (i + 1), (Pop a1 W)^[j + 1] g x⁻¹;  p n : ℕ
    --> hn : p + n ≤ K;  h1 : a1 - u ≤ grid p;  h2 : grid (p + n) ≤ a1 + W - u
    --> ⊢ (∑ t ∈ range targets, (∑ l ∈ range n, visit j t (p + l)) * I t) / W ≤ (Pop a1 W)^[j + 2] g u
    refine le_trans (div_le_div_of_nonneg_right ?_ hW.le) (win (j + 1) u _ _ h1 (gm (by omega) hn) h2)
    --> ⊢ ∑ t ∈ range targets, … ≤ ∫ (x : ℝ) in grid p..grid (p + n), (Pop a1 W)^[j + 1] g x⁻¹
    refine le_trans ?_ (intervalIntegral.sum_integral_adjacent_intervals (a := fun l => grid (p + l)) (n := n)
      fun _ _ => li (j + 1) _ _).le
    --> ⊢ … ≤ ∑ k ∈ range n, ∫ (x : ℝ) in grid (p + k)..grid (p + (k + 1)), (Pop a1 W)^[j + 1] g x⁻¹
    simp only [sum_mul]
    --> ⊢ ∑ x ∈ range targets, ∑ i ∈ range n, visit j x (p + i) * I x ≤ …
    rw [sum_comm]
    --> ⊢ ∑ y ∈ range n, ∑ x ∈ range targets, visit j x (p + y) * I x ≤ …
    exact sum_le_sum fun l hl => h (p + l) (by have := mem_range.1 hl; /-> l : ℕ;  hl : l ∈ range n;  this : l < n  ⊢ p + l < K -/ omega)
  have main : ∀ j, ∀ i < K, V j i ≤ ∫ x in grid i..grid (i + 1), (Pop a1 W)^[j + 1] g x⁻¹ := by
    intro j
    --> j : ℕ  ⊢ ∀ i < K, V j i ≤ ∫ (x : ℝ) in grid i..grid (i + 1), (Pop a1 W)^[j + 1] g x⁻¹
    induction j using Nat.strong_induction_on with | _ j ih =>
    --> ih : ∀ m < j, ∀ i < K, V m i ≤ ∫ (x : ℝ) in grid i..grid (i + 1), (Pop a1 W)^[m + 1] g x⁻¹
    intro i hi
    --> i : ℕ;  hi : i < K
    obtain ⟨h1, h2⟩ := H.xcell i hi
    --> h1 : grid i < grid (i + 1)
    --> h2 : length i = 0 ∨ 0 < grid i * grid (i + 1) ∧ a1 - 1 / grid (i + 1) ≤ grid (first i) ∧ grid (first i + length i) ≤ a1 + W - 1 / grid i
    have hK := H.band i (by omega)
    --> hK : first i + length i ≤ K
    have pull : ∀ (d : ℝ) (f : ℕ → ℝ), ∑ t ∈ range targets, d / W * f t * I t =
        d * ((∑ t ∈ range targets, f t * I t) / W) := fun d f => by
      --> d : ℝ;  f : ℕ → ℝ
      --> ⊢ ∑ t ∈ range targets, d / W * f t * I t = d * ((∑ t ∈ range targets, f t * I t) / W)
      rw [sum_div, mul_sum]; /-> ⊢ ∑ t ∈ range targets, d / W * f t * I t = ∑ i ∈ range targets, d * (f i * I i / W) -/ exact sum_congr rfl fun _ _ => by ring
    simp only [V]
    --> ⊢ ∑ t ∈ range targets, visit j t i * I t ≤ ∫ (x : ℝ) in grid i..grid (i + 1), (Pop a1 W)^[j + 1] g x⁻¹
    rw [sum_congr rfl fun t _ => congrArg (· * I t) (visit_eq j t i), pull]
    --> ⊢ (grid (i + 1) - grid i) * ((∑ t ∈ range targets, (if j = 0 then ↑(if first i ≤ tedge t ∧ tedge (t + 1) ≤ first i + length i then 1 else 0) else ∑ l ∈ range (length i), visit (j - 1) t (first i + l)) * I t) / W) ≤ …
    refine low _ _ _ _ h1.le fun x hx => ?_
    --> x : ℝ;  hx : x ∈ Set.Ioo (grid i) (grid (i + 1))  ⊢ … / W ≤ (Pop a1 W)^[j + 1] g x⁻¹
    rcases h2 with h2 | ⟨h2, h3, h4⟩
    --> h2 : length i = 0
    · rw [sum_eq_zero, zero_div]
      --> ⊢ 0 ≤ (Pop a1 W)^[j + 1] g x⁻¹
      · exact nn _ _
      --> ⊢ ∀ x ∈ range targets, (if j = 0 then ↑(if first i ≤ tedge x ∧ tedge (x + 1) ≤ first i + length i then 1 else 0) else ∑ l ∈ range (length i), visit (j - 1) x (first i + l)) * I x = 0
      intro t h
      --> t : ℕ;  h : t ∈ range targets
      --> ⊢ (if j = 0 then ↑(if first i ≤ tedge t ∧ tedge (t + 1) ≤ first i + length i then 1 else 0) else ∑ l ∈ range (length i), visit (j - 1) t (first i + l)) * I t = 0
      have := ht t (mem_range.1 h)
      --> this : tedge t < tedge (t + 1) ∧ tedge (t + 1) ≤ K
      rw [h2, if_neg (show ¬(Numerics.«first» i ≤ tedge t ∧ tedge (t + 1) ≤ Numerics.«first» i + 0) by omega)]
      --> ⊢ (if j = 0 then ↑0 else ∑ l ∈ range 0, visit (j - 1) t (first i + l)) * I t = 0
      simp
    --> h2 : 0 < grid i * grid (i + 1);  h3 : a1 - 1 / grid (i + 1) ≤ grid (first i)
    --> h4 : grid (first i + length i) ≤ a1 + W - 1 / grid i
    obtain ⟨-, v1, v2⟩ := inv_between h2 hx.1 hx.2
    --> v1 : (grid (i + 1))⁻¹ < x⁻¹;  v2 : x⁻¹ < (grid i)⁻¹
    rw [one_div] at h3 h4
    --> h3 : a1 - (grid (i + 1))⁻¹ ≤ grid (first i);  h4 : grid (first i + length i) ≤ a1 + W - (grid i)⁻¹
    rcases j with _ | j
    --> ih : ∀ m < 0, ∀ i < K, V m i ≤ ∫ (x : ℝ) in grid i..grid (i + 1), (Pop a1 W)^[m + 1] g x⁻¹
    --> ⊢ (∑ t ∈ range targets, (if 0 = 0 then … else ∑ l ∈ range (length i), visit (0 - 1) t (first i + l)) * I t) / W ≤ (Pop a1 W)^[0 + 1] g x⁻¹
    · simp only [if_true]
      --> ⊢ (∑ x ∈ range targets, ↑(if first i ≤ tedge x ∧ tedge (x + 1) ≤ first i + length i then 1 else 0) * I x) / W ≤ (Pop a1 W)^[0 + 1] g x⁻¹
      refine (div_le_div_of_nonneg_right (base _ _ (by omega) hK _ le_rfl) hW.le).trans ?_
      --> ⊢ (∫ (x : ℝ) in grid (first i)..grid (min (max (tedge targets) (first i)) (first i + length i)), g x⁻¹) / W ≤ (Pop a1 W)^[0 + 1] g x⁻¹
      exact win 0 _ _ _ (by linarith) (gm (by omega) (by omega)) ((gm (min_le_right _ _) hK).trans (by linarith))
    --> ih : ∀ m < j + 1, ∀ i < K, V m i ≤ ∫ (x : ℝ) in grid i..grid (i + 1), (Pop a1 W)^[m + 1] g x⁻¹
    --> ⊢ (∑ t ∈ range targets, (if j + 1 = 0 then … else ∑ l ∈ range (length i), visit (j + 1 - 1) t (first i + l)) * I t) / W ≤ (Pop a1 W)^[j + 1 + 1] g x⁻¹
    · simp only [if_neg (Nat.succ_ne_zero j)]
      --> ⊢ (∑ x ∈ range targets, (∑ l ∈ range (length i), visit (j + 1 - 1) x (first i + l)) * I x) / W ≤ (Pop a1 W)^[j + 1 + 1] g x⁻¹
      exact spread j (ih j (by omega)) _ _ _ hK (by linarith) (by linarith)
  have centre : ∀ j < 2, ∀ u, |u| ≤ A + 1 →
      ∑ t ∈ range targets, beta t * I t ≤ (Pop a1 W)^[steps + j + 2] g u := fun j hj u hu => by
    --> j : ℕ;  hj : j < 2;  hu : |u| ≤ A + 1
    --> ⊢ ∑ t ∈ range targets, beta t * I t ≤ (Pop a1 W)^[steps + j + 2] g u
    obtain ⟨i, hi, h1, h2⟩ := seq_find ugrid (z0.trans (abs_le.1 hu).1) ((abs_le.1 hu).2.trans_lt z1)
    --> i : ℕ;  hi : i < L;  h1 : ugrid i ≤ u;  h2 : u < ugrid (i + 1)
    obtain ⟨h3, h4, h5⟩ := H.ucell i hi
    --> h3 : a1 - ugrid i ≤ grid (first (K + i))
    --> h4 : grid (first (K + i) + length (K + i)) ≤ a1 + W - ugrid (i + 1)
    --> h5 : ∀ j < 2, ∀ t < targets, beta t * W ≤ ∑ l ∈ range (length (K + i)), visit (steps + j) t (first (K + i) + l)
    refine le_trans ?_ (spread _ (main _) u _ _ (H.band (K + i) (by omega)) (by linarith) (by linarith))
    --> ⊢ ∑ t ∈ range targets, beta t * I t ≤ (∑ t ∈ range targets, (∑ l ∈ range (length (K + i)), visit (steps + j) t (first (K + i) + l)) * I t) / W
    rw [le_div_iff₀ hW, sum_mul]
    --> ⊢ ∑ i ∈ range targets, beta i * I i * W ≤ ∑ t ∈ range targets, …
    refine sum_le_sum fun t h => ?_
    --> t : ℕ;  h : t ∈ range targets
    --> ⊢ beta t * I t * W ≤ (∑ l ∈ range (length (K + i)), visit (steps + j) t (first (K + i) + l)) * I t
    have h := mem_range.1 h
    --> h : t < targets
    rw [mul_right_comm]; /-> ⊢ beta t * W * I t ≤ (∑ l ∈ range (length (K + i)), visit (steps + j) t (first (K + i) + l)) * I t -/ exact mul_le_mul_of_nonneg_right (h5 j hj t h) (pos _ _ (ht t h).1.le (ht t h).2)
  rcases le_or_gt |u| (A + 1) with h | h
  --> h : |u| ≤ A + 1
  · exact centre 1 (by omega) u h
  --> h : A + 1 < |u|
  · refine low' (steps + 2) u _ fun x hx => centre 0 (by omega) _ ?_
    --> x : ℝ;  hx : x ∈ Set.Ioo (a1 - u) (a1 + W - u)  ⊢ |x⁻¹| ≤ A + 1
    have : 1 ≤ |x| := by linarith [(abs_le.1 (window_large H hx.1.le hx.2.le)).1]
    rw [abs_inv]; /-> ⊢ |x|⁻¹ ≤ A + 1 -/ linarith [inv_le_one_of_one_le₀ this, A_pos H]

lemma mixing : Mix a1 W (steps + 3) alpha := by
  intro g c e hg
  --> g : ℝ → ℝ;  c e : ℝ;  hg : Near g c e  ⊢ ∃ c', Near ((Pop a1 W)^[steps + 3] g) c' ((1 - alpha) * e)
  have hW := H.basic.1
  --> hW : 0 < W
  let J := ∑ t ∈ range targets, beta t * ∫ x in grid (tedge t)..grid (tedge (t + 1)), g x⁻¹
  have k : ∀ p : ℝ, |p| = 1 → ∀ u, p * J + alpha * (e - p * c) ≤
      p * (Pop a1 W)^[steps + 3] g u + (e - p * c) := fun p hp u => by
    --> p : ℝ;  hp : |p| = 1;  u : ℝ
    --> ⊢ p * J + alpha * (e - p * c) ≤ p * (Pop a1 W)^[steps + 3] g u + (e - p * c)
    have hn : Near (fun x => p * g x + (e - p * c)) e e := ⟨(hg.1.const_mul p).add_const _, fun x => by
      --> x : ℝ  ⊢ |(fun x => p * g x + (e - p * c)) x - e| ≤ e
      rw [show p * g x + (e - p * c) - e = p * (g x - c) by ring, abs_mul, hp, one_mul]; /-> ⊢ |g x - c| ≤ e -/ exact hg.2 x⟩
    have := minorize H hn (fun x => by linarith [(abs_le.1 (hn.2 x)).1]) u
    --> this : ∑ t ∈ range targets, beta t * ∫ (x : ℝ) in grid (tedge t)..grid (tedge (t + 1)), p * g x⁻¹ + (e - p * c) ≤ (Pop a1 W)^[steps + 3] (fun x => p * g x + (e - p * c)) u
    rw [iter_affine hW hg] at this
    --> this : … ≤ (fun x => p * (Pop a1 W)^[steps + 3] g x + (e - p * c)) u
    refine le_trans (le_of_eq ?_) this
    --> ⊢ p * J + alpha * (e - p * c) = ∑ t ∈ range targets, beta t * ∫ (x : ℝ) in grid (tedge t)..grid (tedge (t + 1)), p * g x⁻¹ + (e - p * c)
    simp only [J]
    --> ⊢ (p * ∑ t ∈ range targets, beta t * ∫ (x : ℝ) in grid (tedge t)..grid (tedge (t + 1)), g x⁻¹) + alpha * (e - p * c) = …
    rw [alpha, mul_sum, sum_mul, ← sum_add_distrib]
    --> ⊢ ∑ x ∈ range targets, (p * (beta x * ∫ (x : ℝ) in grid (tedge x)..grid (tedge (x + 1)), g x⁻¹) + beta x * (grid (tedge (x + 1)) - grid (tedge x)) * (e - p * c)) = …
    refine sum_congr rfl fun t _ => ?_
    --> t : ℕ;  x✝ : t ∈ range targets
    --> ⊢ p * (beta t * ∫ (x : ℝ) in grid (tedge t)..grid (tedge (t + 1)), g x⁻¹) + beta t * (grid (tedge (t + 1)) - grid (tedge t)) * (e - p * c) = …
    rw [intervalIntegral.integral_add ((hg.inv.li _ _).const_mul p) intervalIntegrable_const,
      intervalIntegral.integral_const_mul, intervalIntegral.integral_const, smul_eq_mul]; /-> ⊢ … = beta t * ((p * ∫ (x : ℝ) in grid (tedge t)..grid (tedge (t + 1)), g x⁻¹) + (grid (tedge (t + 1)) - grid (tedge t)) * (e - p * c)) -/ ring
  refine ⟨c + J - alpha * c, (hg.iter a1 hW _).1, fun u => ?_⟩
  --> u : ℝ  ⊢ |(Pop a1 W)^[steps + 3] g u - (c + J - alpha * c)| ≤ (1 - alpha) * e
  rw [abs_le]
  --> ⊢ -((1 - alpha) * e) ≤ … ∧ (Pop a1 W)^[steps + 3] g u - (c + J - alpha * c) ≤ (1 - alpha) * e
  constructor <;> linarith [k 1 (by simp) u, k (-1) (by simp) u]

end

theorem bounds (F : Facts) : Claim lower ∧ ¬Claim upper := by
  have H := good F
  --> H : Good
  have := @core (W_eq ▸ H.basic.1) (tr 0) (tr 1) _ g0 eps delta alpha pairing (M 0 * eps2) lower upper (steps + 3) _
    (f_near H) (sigma_int H) (by rw [eps]; positivity) ((Set.countable_range (T 0)).insert 0)
  rw [a_eq, W_eq, norm_eq H] at this
  exact this (fres_le H) (sres_le H) H.pos.1 H.pos.2.1 (mixing H) H.pos.2.2 (pair_le H) H.last.1 H.last.2

end Anderson
end

theorem main : Facts → Claim (0.0437661780939207777613595004228973982369205628788543661302476130490979694378118228190750151718364805811077814213663176200263752938086623921295960267990971085140484302945796197914460628307144057786972814843) ∧ ¬Claim (0.0437661780939207777613595004228973982369205628788543661302476130490979694378118228190750151718364805811077814213663176200263752938086623921295960267990971085140484302945796197914460628307144057786973835187) :=
  Anderson.bounds
```
